# The smallest dipole that binds an electron: bounds proved in Lean

## Problem

I want a rigorous lower bound on the smallest dipole moment that can bind an electron. The question goes back to Fermi and Teller, and gives the simplest criterion for whether a polar molecule can form a dipole-bound anion. The dipole is two fixed point charges, q and −q, a distance R apart, and the Hamiltonian is the electron's nonrelativistic Coulomb one. The bound must be a moment qR below which no state has negative energy, whatever q and R are. I ask about the states with no angular momentum about the dipole's axis, which are the first to bind. The known value, from my own numerical solution, is 0.639314877200 in atomic units (e × bohr), or about 1.625 debye.

## Result

The exact value is 0.639314877199981222631596371025288461832128612330707137066785313388012443361394… The proved lower and upper bounds agree to 1399999 decimal places. The bounds differ by 1.6e-1400000 of the upper one. The known value quoted above is only approximate.

## The claim in Lean 4

```lean
import Mathlib

open MeasureTheory

abbrev Space := EuclideanSpace ℝ (Fin 3)

/-- The size of the electron's angular momentum about the dipole's axis. -/
abbrev angularMomentum : ℕ := 0

/-- The square of the gradient of `ψ` at `x`. -/
noncomputable def gradSq (ψ : Space → ℝ) (x : Space) : ℝ :=
  ∑ k, fderiv ℝ ψ x (EuclideanSpace.single k 1) ^ 2

/-- The Coulomb energy of an electron at `x`, with charges `q` and `-q` on the z axis, `R` apart. -/
noncomputable def potential (q R : ℝ) (x : Space) : ℝ :=
  q / ‖x + !₂[0, 0, R / 2]‖ - q / ‖x - !₂[0, 0, R / 2]‖

/-- `ψ` is a wavefunction that varies as cos (`angularMomentum` φ) with the angle φ about the z axis. -/
def IsState (ψ : Space → ℝ) : Prop :=
  ContDiff ℝ (⊤ : ℕ∞) ψ ∧ HasCompactSupport ψ ∧
    ∃ f : ℝ → ℝ → ℝ, ∀ x, ψ x = ((⟨x 0, x 1⟩ : ℂ) ^ angularMomentum).re * f ‖x‖ (x 2)

/-- If the dipole moment is less than `bound`, then no such state has negative energy. -/
def Claim (bound : ℝ) : Prop :=
  ∀ q R : ℝ, 0 < q → 0 < R → q * R < bound → ∀ ψ, IsState ψ →
    0 ≤ ∫ x, (gradSq ψ x / 2 + potential q R x * ψ x ^ 2)
```

## Numerical facts

These assertions were checked in ball arithmetic. The proof assumes them, as the proposition `Facts` about exact real numbers, with their definitions in the namespace `Numerics`. A body of `...` stands for an array in the certificate.

```python
# Checks that the continued fraction  s(n) = alpha(n) - x beta(n) / s(n + 1)  has |s(0)| <= 2^-accuracy
# and s(n) > 0 for n > 0, at one explicit x, which is very close to (8 * critical moment)^2.
# A number too long for one ball is held as the sum of d(i) z^i, with exact, bounded "chunks" d(i).
bits = 16144
m = 0  # The angular momentum about the axis.
half = 77  # A block has 2 * half Gegenbauer functions.
blocks = 500
chunks = 579
words = 134  # A chunk has 60 * words bits.
scale = 5
accuracy = 4650751
z = 1 / real(2) ** (60 * words)
size = blocks * (2 * half)

def prec(b: Nat) -> Nat: ...  # The number of chunks kept after b blocks.
def shift(b: Nat) -> Nat: ...  # Block b is divided by 2^shift(b).
def low(n: Nat) -> Real: ...  # A rough lower bound on s(n).

# Left out here: 582 repetitive lines, which define digit.

@table(chunks)
def ychunk(i: Nat) -> Real:
    return digit(i) * z

y = sum(ychunk(i) * z ** i for i in range(chunks))
x = real(2) ** scale * y

def alpha(n: Nat) -> Real:
    return real(2 * n + 2 * m + 1) ** 3

def beta(n: Nat) -> Real:
    return (n + 1) * (n + 1 + 2 * m)

assert z <= 1 / 2 and 0 < y and y <= 1 and 0 < chunks and chunks <= 100000 and half <= 100000 and 0 < accuracy and 0 < prec(0)
assert all(abs(ychunk(i)) <= 100000 for i in range(chunks))
assert all(prec(b) <= prec(b + 1) and prec(b + 1) <= chunks for b in range(blocks))
assert x <= real(2 * size + 2 * m + 1) ** 4 and low(size) <= alpha(size) / 2
assert all(0 < low(n + 1) and low(n) <= alpha(n) - x * beta(n) / low(n + 1) for n in range(size))

# Carries. The proof holds whatever they are. These choices keep the chunks short, so that no ball is ever rounded.
def search(b: Nat, n: Nat, s: Nat, t: Real) -> Nat:
    return n if b == 0 else search(b - 1, n if t < n + s else n + s, s // 2, t)

def whole(t: Real) -> Real:
    return real(search(21, 0, 1048576, t + 1048576)) - 1048576

def below(w: Nat, t: Real) -> Real:
    u = t * 1152921504606846976
    return t if w == 0 else below(w - 1, u - search(60, 0, 576460752303423488, u))

def carry(a: Real, b: Real) -> Real:
    return below(words, a - whole(a)) - whole(b)

# The chunks of y^j. Stage 0 is the raw product, stage 1 the carries, and stage 2 the result.
# Sums inside a table that uses itself go in sevens. That keeps them on one core, and avoids countless thread barriers.
@table(half + 1, 3, chunks + 1)
def ypow(j: Nat, stage: Nat, i: Nat) -> Real:
    def term(l: Nat) -> Real:
        return 0 if j == 0 else ypow(j - 1, 2, l) * ychunk(i - l) if l < i + 1 else 0
    return (
        (0 if chunks <= i else real(1 - i) if j == 0 else
         sum(term(7 * (7 * (7 * e + f) + g) + h) for e in range(i // 343 + 1) for f in range(7) for g in range(7) for h in range(7)))
        if stage == 0 else
        (0 if i == 0 else carry(ypow(j, 0, i - 1), ypow(j, 0, i)))
        if stage == 1 else
        (0 if chunks <= i else ypow(j, 0, i) + ypow(j, 1, i) - z * ypow(j, 1, i + 1))
    )

assert all(abs(ypow(j, s, i)) <= 100000 for j in range(half + 1) for s in range(3) for i in range(chunks + 1))

# Blocks run from the deep end of the fraction towards n = 0.
def site(b: Nat, t: Nat) -> Nat:
    return (blocks - b) * (2 * half) - t

def sigma(b: Nat) -> Real:
    return 1 / real(2) ** shift(b)

# The coefficient of y^j in column c of block b's transfer matrix, after t - 1 steps.
@table(blocks, 2, 2 * half + 2, half + 1)
def coef(b: Nat, c: Nat, t: Nat, j: Nat) -> Real:
    return (
        (sigma(b) if t + c == 1 and j == 0 else 0)
        if t < 2 else
        alpha(site(b, t - 1)) * coef(b, c, t - 1, j)
        - (0 if j == 0 else real(2 ** scale) * beta(site(b, t - 1)) * coef(b, c, t - 2, j - 1))
    )

assert all(sum(abs(coef(b, c, 2 * half + 1 - r, j)) for j in range(half + 1)) <= 1 for b in range(blocks) for r in range(2) for c in range(2))

# The chunks of the transfer matrix's entry (r, c), in the same three stages.
@table(blocks, 2, 2, chunks + 1)
def entry0(b: Nat, r: Nat, c: Nat, i: Nat) -> Real:
    return 0 if prec(b + 1) <= i else sum(coef(b, c, 2 * half + 1 - r, j) * ypow(j, 2, i) for j in range(half + 1))

@table(blocks, 2, 2, chunks + 1)
def entry1(b: Nat, r: Nat, c: Nat, i: Nat) -> Real:
    return 0 if i == 0 or prec(b + 1) < i else carry(entry0(b, r, c, i - 1), entry0(b, r, c, i))

@table(blocks, 2, 2, chunks + 1)
def entry2(b: Nat, r: Nat, c: Nat, i: Nat) -> Real:
    return 0 if prec(b + 1) <= i else entry0(b, r, c, i) + entry1(b, r, c, i) - z * entry1(b, r, c, i + 1)

assert all(abs(entry1(b, r, c, i)) <= 100000 and abs(entry2(b, r, c, i)) <= 100000 for b in range(blocks) for r in range(2) for c in range(2) for i in range(chunks + 1))

# The chunks of the numerator (r = 0) and denominator (r = 1) of s(site(b, 0)).
# Karatsuba's identity halves the products, with the running sum in stage 0. The other three stages are as before.
@table(blocks + 1, 4, 2, chunks + 1)
def state(b: Nat, stage: Nat, r: Nat, i: Nat) -> Real:
    def term(l: Nat) -> Real:
        return 0 if b == 0 else (
            (entry2(b - 1, r, 0, l) - entry2(b - 1, r, 0, i - l)) * (state(b - 1, 3, 0, l) - state(b - 1, 3, 0, i - l))
            + (entry2(b - 1, r, 1, l) - entry2(b - 1, r, 1, i - l)) * (state(b - 1, 3, 1, l) - state(b - 1, 3, 1, i - l))
        ) if l < (i + 1) // 2 else 0
    return (
        (0 if prec(b) <= i else 0 if b == 0 else (0 if i == 0 else state(b, stage, r, i - 1))
         + (entry2(b - 1, r, 0, i) * state(b - 1, 3, 0, i) + entry2(b - 1, r, 1, i) * state(b - 1, 3, 1, i)))
        if stage == 0 else
        (0 if prec(b) <= i else real(1 - r) * real(1 - i) if b == 0 else
         state(b, 0, r, i) - sum(term(7 * (7 * f + g) + h) for f in range(i // 98 + 1) for g in range(7) for h in range(7)))
        if stage == 1 else
        (0 if i == 0 or b == 0 or prec(b) < i else carry(state(b, 1, r, i - 1), state(b, 1, r, i)))
        if stage == 2 else
        (0 if prec(b) <= i else state(b, 1, r, i) + state(b, 2, r, i) - z * state(b, 2, r, i + 1))
    )

assert all(abs(state(b, s, r, i)) <= 100000 for b in range(blocks + 1) for s in range(4) for r in range(2) for i in range(chunks + 1))

# A bound on |numerator - denominator * s(site(b, 0))|, from both the tail of the fraction and the dropped chunks.
@table(blocks + 1)
def error(b: Nat) -> Real:
    return 1 if b == 0 else (
        sigma(b - 1) * error(b - 1) * prod(x * beta(site(b - 1, t + 1)) / low(site(b - 1, t)) for t in range(2 * half))
        + real(10) ** 27 * z ** prec(b) * (1 + alpha(site(b, 0)) + abs(low(site(b, 0))))
    )

# The chunks are added in order, so that they cancel exactly.
def total(r: Nat, i: Nat) -> Real:
    return 0 if i == 0 else total(r, i - 1) + state(blocks, 3, r, i - 1) * z ** (i - 1)

assert 0 < show(total(1, prec(blocks)))
assert show(abs(total(0, prec(blocks)))) + show(error(blocks)) <= total(1, prec(blocks)) * (1 / real(2) ** accuracy)
```

The certificate's arrays, by value or by size: prec: 501; shift: 500; low: 77001.

The calls to `show` printed:

```text
[3.626009448954925854548022e-78 +/- 2.14e-103]
[2.265367277571148176274720e-1400101 +/- 1.19e-1400126]
[4.552438589697958674140948e-1400126 +/- 3.12e-1400151]
```

## Proof

Comments that start with `-->` or `/->` are Lean's own output: what is new in the first goal and its hypotheses before the next tactic, apart from very long entries. In them, … is a subterm that hasn't changed since that goal or hypothesis was last shown.

```lean
/-! ## The angular form on polynomials, and its continued fraction

Throughout, `g = 8 q R`, and `m` is the angular momentum about the axis. -/

noncomputable section
namespace Dipole
open Real Polynomial Finset

def al (m n : ℕ) : ℝ := (2 * n + 2 * m + 1) ^ 3
def be (m n : ℕ) : ℝ := (n + 1) * (n + 1 + 2 * m)

/-- Every deep truncation of the continued fraction has positive tails and is within `ε` of zero. -/
def NearCrit (m : ℕ) (x ε : ℝ) : Prop :=
  ∃ N₀, ∀ N ≥ N₀, ∃ s : ℕ → ℝ, s N = al m N ∧
    (∀ n < N, 0 < s (n + 1) ∧ s n = al m n - x * be m n / s (n + 1)) ∧ |s 0| ≤ ε

/-- The integral against the weight `(1 - η²) ^ m`. -/
def avg (m : ℕ) : ℝ[X] →ₗ[ℝ] ℝ where
  toFun p := ∫ θ in (0 : ℝ)..π, sin θ ^ (2 * m + 1) * p.eval (cos θ)
  map_add' p q := by
    --> ⊢ ∫ (θ : ℝ) in 0..π, sin θ ^ (2 * m + 1) * eval (cos θ) (p + q) = (∫ (θ : ℝ) in 0..π, sin θ ^ (2 * m + 1) * eval (cos θ) p) + ∫ (θ : ℝ) in 0..π, sin θ ^ (2 * m + 1) * eval (cos θ) q
    simp only [eval_add, mul_add]
    --> ⊢ ∫ (θ : ℝ) in 0..π, … + … = (∫ (θ : ℝ) in 0..π, sin θ ^ (2 * m + 1) * eval (cos θ) p) + ∫ (θ : ℝ) in 0..π, sin θ ^ (2 * m + 1) * eval (cos θ) q
    exact intervalIntegral.integral_add (Continuous.intervalIntegrable (by fun_prop) _ _)
      (Continuous.intervalIntegrable (by fun_prop) _ _)
  map_smul' c p := by
    --> ⊢ ∫ (θ : ℝ) in 0..π, sin θ ^ (2 * m + 1) * eval (cos θ) (c • p) = (RingHom.id ℝ) c • ∫ (θ : ℝ) in 0..π, sin θ ^ (2 * m + 1) * eval (cos θ) p
    simp only [eval_smul, smul_eq_mul, RingHom.id_apply, mul_left_comm _ c]
    --> ⊢ ∫ (θ : ℝ) in 0..π, c * (sin θ ^ (2 * m + 1) * eval (cos θ) p) = c * …
    exact intervalIntegral.integral_const_mul _ _

lemma avg_def (m : ℕ) (p : ℝ[X]) :
    avg m p = ∫ θ in (0 : ℝ)..π, sin θ ^ (2 * m + 1) * p.eval (cos θ) := rfl

lemma hasDeriv_cos (p : ℝ[X]) (θ : ℝ) :
    HasDerivAt (fun θ => p.eval (cos θ)) (p.derivative.eval (cos θ) * -sin θ) θ :=
  (p.hasDerivAt (cos θ)).comp θ (hasDerivAt_cos θ)

lemma avg_parts (m : ℕ) (p : ℝ[X]) :
    avg m ((1 - X ^ 2) * derivative p - 2 * ((m : ℝ[X]) + 1) * X * p) = 0 := by
  rw [avg_def, intervalIntegral.integral_eq_sub_of_hasDerivAt
    (f := fun θ => -(sin θ ^ (2 * m + 2) * p.eval (cos θ)))]
  --> ⊢ -(sin π ^ (2 * m + 2) * eval (cos π) p) - -(sin 0 ^ (2 * m + 2) * eval (cos 0) p) = 0
  · simp
  --> ⊢ ∀ x ∈ Set.uIcc 0 π, HasDerivAt (fun θ => -(sin θ ^ (2 * m + 2) * eval (cos θ) p)) (sin x ^ (2 * m + 1) * eval (cos x) …) x
  · intro θ _
    --> θ : ℝ;  a✝ : θ ∈ Set.uIcc 0 π  ⊢ HasDerivAt … (sin θ ^ (2 * m + 1) * eval (cos θ) …) θ
    refine (((hasDerivAt_sin θ).fun_pow (2 * m + 2)).fun_mul (hasDeriv_cos p θ)).fun_neg.congr_deriv ?_
    --> ⊢ -(↑(2 * m + 2) * sin θ ^ (2 * m + 2 - 1) * cos θ * eval (cos θ) p + sin θ ^ (2 * m + 2) * (eval (cos θ) (derivative p) * -sin θ)) = sin θ ^ (2 * m + 1) * …
    simp [← sin_sq]
    --> ⊢ sin θ ^ (2 * m + 2) * (eval (cos θ) (derivative p) * sin θ) + -((2 * ↑m + 2) * sin θ ^ (2 * m + 1) * cos θ * eval (cos θ) p) = sin θ ^ (2 * m + 1) * (sin θ ^ 2 * eval (cos θ) (derivative p) - 2 * (↑m + 1) * cos θ * eval (cos θ) p)
    ring
  --> ⊢ IntervalIntegrable (fun θ => sin θ ^ (2 * m + 1) * eval (cos θ) …) volume 0 π
  · exact Continuous.intervalIntegrable (by fun_prop) _ _

lemma avg_pos (m : ℕ) (p : ℝ[X]) (h : ∀ t, -1 ≤ t → t ≤ 1 → 0 < p.eval t) : 0 < avg m p :=
  intervalIntegral.intervalIntegral_pos_of_pos_on (Continuous.intervalIntegrable (by fun_prop) _ _)
    (fun θ hθ => mul_pos (pow_pos (sin_pos_of_mem_Ioo hθ) _) (h _ (neg_one_le_cos θ) (cos_le_one θ)))
    pi_pos

/-- Four times the angular kinetic operator, plus one. -/
def Lop (m : ℕ) : ℝ[X] →ₗ[ℝ] ℝ[X] where
  toFun p := -4 * (1 - X ^ 2) * derivative (derivative p) + 8 * ((m : ℝ[X]) + 1) * X * derivative p +
    (2 * (m : ℝ[X]) + 1) ^ 2 * p
  map_add' p q := by simp only [map_add]; /-> ⊢ -4 * (1 - X ^ 2) * (derivative (derivative p) + derivative (derivative q)) + 8 * (↑m + 1) * X * (derivative p + derivative q) + (2 * ↑m + 1) ^ 2 * (p + q) = -4 * (1 - X ^ 2) * derivative (derivative p) + 8 * (↑m + 1) * X * derivative p + (2 * ↑m + 1) ^ 2 * p + (-4 * (1 - X ^ 2) * derivative (derivative q) + 8 * (↑m + 1) * X * derivative q + (2 * ↑m + 1) ^ 2 * q) -/ ring
  map_smul' c p := by
    --> ⊢ -4 * (1 - X ^ 2) * derivative (derivative (c • p)) + 8 * (↑m + 1) * X * derivative (c • p) + (2 * ↑m + 1) ^ 2 * c • p = (RingHom.id ℝ) c • (-4 * (1 - X ^ 2) * derivative (derivative p) + 8 * (↑m + 1) * X * derivative p + (2 * ↑m + 1) ^ 2 * p)
    simp only [map_smul, RingHom.id_apply]
    --> ⊢ -4 * (1 - X ^ 2) * c • derivative (derivative p) + 8 * (↑m + 1) * X * c • derivative p + (2 * ↑m + 1) ^ 2 * c • p = c • …
    simp only [smul_eq_C_mul]; /-> ⊢ -4 * (1 - X ^ 2) * (C c * derivative (derivative p)) + 8 * (↑m + 1) * X * (C c * derivative p) + (2 * ↑m + 1) ^ 2 * (C c * p) = C c * … -/ ring

lemma Lop_def (m : ℕ) (p : ℝ[X]) : Lop m p = -4 * (1 - X ^ 2) * derivative (derivative p) +
    8 * ((m : ℝ[X]) + 1) * X * derivative p + (2 * (m : ℝ[X]) + 1) ^ 2 * p := rfl

def Q (m : ℕ) (g : ℝ) (p : ℝ[X]) : ℝ := avg m (p * Lop m p - g • (X * p * p))

/-- The Gegenbauer polynomials. -/
def G (m : ℕ) : ℕ → ℝ[X]
  | 0 => 1
  | n + 1 => ((n : ℝ[X]) + 2 * (m : ℝ[X]) + 1) * X * G m n - (1 - X * X) * derivative (G m n)

lemma G_deriv (m n : ℕ) (h : Lop m (G m n) = (2 * (n : ℝ[X]) + 2 * (m : ℝ[X]) + 1) ^ 2 * G m n) :
    derivative (G m (n + 1)) =
      ((n : ℝ[X]) + 1) * (((n : ℝ[X]) + 2 * (m : ℝ[X]) + 1) * G m n + X * derivative (G m n)) := by
  rw [Lop_def] at h
  --> h : -4 * (1 - X ^ 2) * derivative (derivative (G m n)) + 8 * (↑m + 1) * X * derivative (G m n) + (2 * ↑m + 1) ^ 2 * G m n = (2 * ↑n + 2 * ↑m + 1) ^ 2 * G m n
  apply mul_left_cancel₀ (show (4 : ℝ[X]) ≠ 0 by norm_num)
  --> ⊢ 4 * derivative (G m (n + 1)) = 4 * ((↑n + 1) * ((↑n + 2 * ↑m + 1) * G m n + X * derivative (G m n)))
  simp only [G, derivative_mul, derivative_sub, derivative_add, derivative_natCast, derivative_ofNat,
    derivative_one, derivative_X]
  --> ⊢ 4 * (((0 + (0 * ↑m + 2 * 0) + 0) * X + (↑n + 2 * ↑m + 1) * 1) * G m n + (↑n + 2 * ↑m + 1) * X * derivative (G m n) - ((0 - (1 * X + X * 1)) * derivative (G m n) + (1 - X * X) * derivative (derivative (G m n)))) = …
  linear_combination h

lemma G_eigen (m n : ℕ) : Lop m (G m n) = (2 * (n : ℝ[X]) + 2 * (m : ℝ[X]) + 1) ^ 2 * G m n := by
  induction n with
  --> ⊢ (Lop m) (G m 0) = (2 * ↑0 + 2 * ↑m + 1) ^ 2 * G m 0
  | zero => simp [G, Lop_def]
  | succ n ih =>
    --> ih : (Lop m) (G m n) = (2 * ↑n + 2 * ↑m + 1) ^ 2 * G m n
    --> ⊢ (Lop m) (G m (n + 1)) = (2 * ↑(n + 1) + 2 * ↑m + 1) ^ 2 * G m (n + 1)
    rw [Lop_def, G_deriv m n ih]
    --> ⊢ -4 * (1 - X ^ 2) * derivative ((↑n + 1) * ((↑n + 2 * ↑m + 1) * G m n + X * derivative (G m n))) + 8 * (↑m + 1) * X * ((↑n + 1) * ((↑n + 2 * ↑m + 1) * G m n + X * derivative (G m n))) + (2 * ↑m + 1) ^ 2 * G m (n + 1) = …
    rw [Lop_def] at ih
    --> ih : -4 * (1 - X ^ 2) * derivative (derivative (G m n)) + 8 * (↑m + 1) * X * derivative (G m n) + (2 * ↑m + 1) ^ 2 * G m n = (2 * ↑n + 2 * ↑m + 1) ^ 2 * G m n
    simp only [G, derivative_mul, derivative_add, derivative_natCast, derivative_ofNat,
      derivative_one, derivative_X]
    --> ⊢ -4 * (1 - X ^ 2) * ((0 + 0) * … + (↑n + 1) * ((0 + (0 * ↑m + 2 * 0) + 0) * G m n + (↑n + 2 * ↑m + 1) * derivative (G m n) + (1 * derivative (G m n) + X * derivative (derivative (G m n))))) + … + (2 * ↑m + 1) ^ 2 * ((↑n + 2 * ↑m + 1) * X * G m n - (1 - X * X) * derivative (G m n)) = (2 * ↑(n + 1) + 2 * ↑m + 1) ^ 2 * ((↑n + 2 * ↑m + 1) * X * G m n - (1 - X * X) * derivative (G m n))
    push_cast
    --> ⊢ … = (2 * (↑n + 1) + 2 * ↑m + 1) ^ 2 * …
    linear_combination ((n : ℝ[X]) + 1) * X * ih

def ev (m n : ℕ) : ℝ := 2 * n + 2 * m + 1

lemma ev_pos (m n : ℕ) : 0 < ev m n := by unfold ev; /-> ⊢ 0 < 2 * ↑n + 2 * ↑m + 1 -/ positivity

lemma G_eigen' (m n : ℕ) : Lop m (G m n) = (ev m n ^ 2) • G m n := by
  simp [G_eigen, ev, smul_eq_C_mul, C_ofNat]

lemma G_rec (m n : ℕ) :
    ev m n • (X * G m n) = G m (n + 1) + ((n : ℝ) * (n + 2 * m)) • G m (n - 1) := by
  cases n with
  --> ⊢ ev m 0 • (X * G m 0) = G m (0 + 1) + (↑0 * (↑0 + 2 * ↑m)) • G m (0 - 1)
  | zero => simp [G, ev, smul_eq_C_mul, C_ofNat]
  | succ n =>
    --> ⊢ ev m (n + 1) • (X * G m (n + 1)) = G m (n + 1 + 1) + (↑(n + 1) * (↑(n + 1) + 2 * ↑m)) • G m (n + 1 - 1)
    rw [G.eq_2 m (n + 1), G_deriv m n (G_eigen m n)]
    --> ⊢ ev m (n + 1) • (X * G m (n + 1)) = (↑(n + 1) + 2 * ↑m + 1) * X * G m (n + 1) - (1 - X * X) * ((↑n + 1) * ((↑n + 2 * ↑m + 1) * G m n + X * derivative (G m n))) + …
    simp [G, ev, smul_eq_C_mul, C_ofNat]
    --> ⊢ (2 * (↑n + 1) + 2 * ↑m + 1) * (X * ((↑n + 2 * ↑m + 1) * X * G m n - (1 - X * X) * derivative (G m n))) = (↑n + 1 + 2 * ↑m + 1) * X * ((↑n + 2 * ↑m + 1) * X * G m n - (1 - X * X) * derivative (G m n)) - … + (↑n + 1) * (↑n + 1 + 2 * ↑m) * G m n
    ring

lemma Lop_symm (m : ℕ) (p q : ℝ[X]) : avg m (p * Lop m q) = avg m (q * Lop m p) := by
  rw [← sub_eq_zero, ← map_sub, ← avg_parts m (4 * (q * derivative p - p * derivative q))]
  --> ⊢ (avg m) (p * (Lop m) q - q * (Lop m) p) = (avg m) ((1 - X ^ 2) * derivative (4 * (q * derivative p - p * derivative q)) - 2 * (↑m + 1) * X * (4 * (q * derivative p - p * derivative q)))
  congr 1
  --> ⊢ p * (Lop m) q - q * (Lop m) p = … - …
  simp only [Lop_def, derivative_mul, derivative_sub, derivative_ofNat]
  --> ⊢ p * (-4 * (1 - X ^ 2) * derivative (derivative q) + 8 * (↑m + 1) * X * derivative q + (2 * ↑m + 1) ^ 2 * q) - q * (-4 * (1 - X ^ 2) * derivative (derivative p) + 8 * (↑m + 1) * X * derivative p + (2 * ↑m + 1) ^ 2 * p) = (1 - X ^ 2) * (0 * … + 4 * (derivative q * derivative p + q * derivative (derivative p) - (derivative p * derivative q + p * derivative (derivative q)))) - …
  ring

lemma G_orth (m : ℕ) {i j : ℕ} (h : i ≠ j) : avg m (G m i * G m j) = 0 := by
  have := Lop_symm m (G m i) (G m j)
  --> this : (avg m) (G m i * (Lop m) (G m j)) = (avg m) (G m j * (Lop m) (G m i))
  simp only [G_eigen', mul_smul_comm, smul_mul_assoc, map_smul, smul_eq_mul, mul_comm (G m j)] at this
  --> this : ev m j ^ 2 * (avg m) (G m i * G m j) = ev m i ^ 2 * (avg m) (G m i * G m j)
  by_contra h0
  --> h0 : ¬(avg m) (G m i * G m j) = 0  ⊢ False
  have := (sq_eq_sq₀ (ev_pos _ _).le (ev_pos _ _).le).1 (mul_right_cancel₀ h0 this)
  --> this : ev m j = ev m i
  simp [ev] at this
  --> this : j = i
  omega

def H (m n : ℕ) : ℝ := ev m n * avg m (G m n * G m n)
def F (m n : ℕ) : ℝ[X] := ev m n • G m n

lemma XFF (m i j : ℕ) : avg m (X * F m i * F m j) =
    ev m j * (avg m (G m (i + 1) * G m j) + (i * (i + 2 * m)) * avg m (G m (i - 1) * G m j)) := by
  rw [F, mul_smul_comm, G_rec, F]
  --> ⊢ (avg m) ((G m (i + 1) + (↑i * (↑i + 2 * ↑m)) • G m (i - 1)) * ev m j • G m j) = …
  simp only [mul_smul_comm, add_mul (G m _), smul_mul_assoc, map_smul, map_add, smul_eq_mul]
  --> ⊢ ev m j * (avg m) (G m (i + 1) * G m j) + ev m j * (↑i * (↑i + 2 * ↑m) * (avg m) (G m (i - 1) * G m j)) = …
  ring

lemma XFF_le (m : ℕ) {i j : ℕ} (h : i ≤ j) :
    avg m (X * F m i * F m j) = if i + 1 = j then H m j else 0 := by
  have h0 : (i * (i + 2 * m)) * avg m (G m (i - 1) * G m j) = 0 := by
    rcases i with _ | i
    --> h : 0 ≤ j  ⊢ ↑0 * (↑0 + 2 * ↑m) * (avg m) (G m (0 - 1) * G m j) = 0
    · simp
    --> h : i + 1 ≤ j  ⊢ ↑(i + 1) * (↑(i + 1) + 2 * ↑m) * (avg m) (G m (i + 1 - 1) * G m j) = 0
    · rw [G_orth m (by omega), mul_zero]
  rw [XFF, h0, add_zero]
  --> ⊢ ev m j * (avg m) (G m (i + 1) * G m j) = if i + 1 = j then H m j else 0
  split_ifs with h1
  --> h1 : i + 1 = j  ⊢ ev m j * (avg m) (G m (i + 1) * G m j) = H m j
  · rw [h1, H]
  --> h1 : ¬i + 1 = j  ⊢ ev m j * (avg m) (G m (i + 1) * G m j) = 0
  · rw [G_orth m h1, mul_zero]

lemma H_succ (m n : ℕ) : H m (n + 1) = be m n * H m n := by
  have := XFF_le m (Nat.le_add_right n 1)
  --> this : (avg m) (X * F m n * F m (n + 1)) = if n + 1 = n + 1 then H m (n + 1) else 0
  rw [if_pos rfl, mul_right_comm, XFF, G_orth m (by omega)] at this
  --> this : ev m n * (0 + ↑(n + 1) * (↑(n + 1) + 2 * ↑m) * (avg m) (G m (n + 1 - 1) * G m n)) = H m (n + 1)
  rw [← this]
  --> ⊢ ev m n * (0 + ↑(n + 1) * (↑(n + 1) + 2 * ↑m) * (avg m) (G m (n + 1 - 1) * G m n)) = be m n * H m n
  simp [be, H]
  --> ⊢ ev m n * ((↑n + 1) * (↑n + 1 + 2 * ↑m) * (avg m) (G m n * G m n)) = (↑n + 1) * (↑n + 1 + 2 * ↑m) * (ev m n * (avg m) (G m n * G m n))
  ring

lemma be_pos (m n : ℕ) : 0 < be m n := by unfold be; /-> ⊢ 0 < (↑n + 1) * (↑n + 1 + 2 * ↑m) -/ positivity
lemma one_le_al (m n : ℕ) : 1 ≤ al m n :=
  one_le_pow₀ (le_add_of_nonneg_left (by positivity))

lemma H_pos (m n : ℕ) : 0 < H m n := by
  induction n with
  --> ⊢ 0 < H m 0
  | zero => exact mul_pos (ev_pos _ _) (avg_pos _ _ (by simp [G]))
  --> ih : 0 < H m n  ⊢ 0 < H m (n + 1)
  | succ n ih => rw [H_succ]; /-> ⊢ 0 < be m n * H m n -/ exact mul_pos (be_pos _ _) ih

def comb (m : ℕ) (y : ℕ → ℝ) (N : ℕ) : ℝ[X] := ∑ n ∈ range (N + 1), y n • F m n

lemma comb_kin (m : ℕ) (y : ℕ → ℝ) (N : ℕ) :
    avg m (comb m y N * Lop m (comb m y N)) = ∑ n ∈ range (N + 1), al m n * H m n * y n ^ 2 := by
  simp only [comb, F, map_sum, sum_mul_sum, map_smul, G_eigen', mul_smul_comm, smul_mul_assoc,
    smul_eq_mul]
  --> ⊢ ∑ x ∈ range (N + 1), ∑ x_1 ∈ range (N + 1), y x_1 * (ev m x_1 * (ev m x_1 ^ 2 * (y x * (ev m x * (avg m) (G m x * G m x_1))))) = …
  refine sum_congr rfl fun i hi => ?_
  --> i : ℕ;  hi : i ∈ range (N + 1)
  --> ⊢ ∑ x ∈ range (N + 1), y x * (ev m x * (ev m x ^ 2 * (y i * (ev m i * (avg m) (G m i * G m x))))) = al m i * H m i * y i ^ 2
  rw [sum_eq_single_of_mem i hi fun j _ hj => by simp [G_orth m hj.symm]]
  --> ⊢ y i * (ev m i * (ev m i ^ 2 * (y i * (ev m i * (avg m) (G m i * G m i))))) = al m i * H m i * y i ^ 2
  simp only [al, H, ev]; /-> ⊢ y i * ((2 * ↑i + 2 * ↑m + 1) * ((2 * ↑i + 2 * ↑m + 1) ^ 2 * (y i * ((2 * ↑i + 2 * ↑m + 1) * (avg m) (G m i * G m i))))) = (2 * ↑i + 2 * ↑m + 1) ^ 3 * ((2 * ↑i + 2 * ↑m + 1) * (avg m) (G m i * G m i)) * y i ^ 2 -/ ring

lemma comb_pot (m : ℕ) (y : ℕ → ℝ) (N : ℕ) :
    avg m (X * comb m y N * comb m y N) = ∑ n ∈ range N, 2 * H m (n + 1) * y n * y (n + 1) := by
  induction N with
  --> ⊢ (avg m) (X * comb m y 0 * comb m y 0) = ∑ n ∈ range 0, 2 * H m (n + 1) * y n * y (n + 1)
  | zero => simp [comb, XFF_le m (le_refl 0)]
  | succ N ih =>
    --> ih : (avg m) (X * comb m y N * comb m y N) = ∑ n ∈ range N, 2 * H m (n + 1) * y n * y (n + 1)
    --> ⊢ (avg m) (X * comb m y (N + 1) * comb m y (N + 1)) = ∑ n ∈ range (N + 1), 2 * H m (n + 1) * y n * y (n + 1)
    have h1 : avg m (X * comb m y N * F m (N + 1)) = y N * H m (N + 1) := by
      simp only [comb, mul_sum, sum_mul, map_sum, mul_smul_comm, smul_mul_assoc, map_smul, smul_eq_mul]
      --> ⊢ ∑ x ∈ range (N + 1), y x * (avg m) (X * F m x * F m (N + 1)) = y N * H m (N + 1)
      rw [sum_congr rfl fun i hi => by rw [XFF_le m (mem_range.1 hi).le]]
      --> ⊢ (∑ i ∈ range (N + 1), y i * if i + 1 = N + 1 then H m (N + 1) else 0) = y N * H m (N + 1)
      simp
    rw [sum_range_succ, ← ih, comb, sum_range_succ, ← comb]
    --> ⊢ (avg m) (X * (comb m y N + y (N + 1) • F m (N + 1)) * (comb m y N + y (N + 1) • F m (N + 1))) = (avg m) (X * comb m y N * comb m y N) + 2 * H m (N + 1) * y N * y (N + 1)
    simp only [mul_add, add_mul, map_add, mul_smul_comm, smul_mul_assoc, map_smul, smul_eq_mul,
      mul_right_comm X (F m _) (comb m y N), h1, XFF_le m (le_refl (N + 1))]
    --> ⊢ … + y (N + 1) * (y N * H m (N + 1)) + (y (N + 1) * (y N * H m (N + 1)) + y (N + 1) * (y (N + 1) * if N + 1 + 1 = N + 1 then H m (N + 1) else 0)) = (avg m) (X * comb m y N * comb m y N) + 2 * H m (N + 1) * y N * y (N + 1)
    simp
    --> ⊢ … + y (N + 1) * (y N * H m (N + 1)) = …
    ring

lemma comb_span (m : ℕ) (p : ℝ[X]) (N₀ : ℕ) : ∃ N ≥ N₀, ∃ y, p = comb m y N := by
  set V := Submodule.span ℝ (Set.range (F m))
  have hG (n : ℕ) : G m n ∈ V :=
    (V.smul_mem_iff (ev_pos m n).ne').1 (Submodule.subset_span ⟨n, rfl⟩)
  have hX (q : ℝ[X]) (hq : q ∈ V) : X * q ∈ V := by
    induction hq using Submodule.span_induction with
    | mem x h =>
      --> x : ℝ[X];  h : x ∈ Set.range (F m)  ⊢ X * x ∈ V
      obtain ⟨n, rfl⟩ := h
      --> n : ℕ  ⊢ X * F m n ∈ V
      rw [F, mul_smul_comm, G_rec]
      --> ⊢ G m (n + 1) + (↑n * (↑n + 2 * ↑m)) • G m (n - 1) ∈ V
      exact V.add_mem (hG _) (V.smul_mem _ (hG _))
    --> ⊢ X * 0 ∈ V
    | zero => simp
    --> x y : ℝ[X];  hx✝ : x ∈ Submodule.span ℝ (Set.range (F m))
    --> hy✝ : y ∈ Submodule.span ℝ (Set.range (F m));  hx : X * x ∈ V;  hy : X * y ∈ V  ⊢ X * (x + y) ∈ V
    | add x y _ _ hx hy => rw [mul_add]; /-> ⊢ X * x + X * y ∈ V -/ exact V.add_mem hx hy
    --> a : ℝ;  x : ℝ[X];  hx✝ : x ∈ Submodule.span ℝ (Set.range (F m));  hx : X * x ∈ V  ⊢ X * a • x ∈ V
    | smul a x _ hx => rw [mul_smul_comm]; /-> ⊢ a • (X * x) ∈ V -/ exact V.smul_mem _ hx
  have hp : p ∈ V := by
    induction p using Polynomial.induction_on with
    --> a : ℝ  ⊢ C a ∈ V
    | C a => simpa [G, smul_eq_C_mul] using V.smul_mem a (hG 0)
    --> q : ℝ[X];  hp : p ∈ V;  hq : q ∈ V  ⊢ p + q ∈ V
    | add p q hp hq => exact V.add_mem hp hq
    --> n : ℕ;  a : ℝ;  h : C a * X ^ n ∈ V  ⊢ C a * X ^ (n + 1) ∈ V
    | monomial n a h => convert hX _ h using 1; /-> ⊢ C a * X ^ (n + 1) = X * (C a * X ^ n) -/ ring
  obtain ⟨c, rfl⟩ := Finsupp.mem_span_range_iff_exists_finsupp.1 hp
  --> c : ℕ →₀ ℝ;  hp : (c.sum fun i a => a • F m i) ∈ V
  --> ⊢ ∃ N ≥ N₀, ∃ y, (c.sum fun i a => a • F m i) = comb m y N
  obtain ⟨N, hN⟩ := c.support.exists_nat_subset_range
  --> N : ℕ;  hN : c.support ⊆ range N
  exact ⟨N + N₀, by omega, c, Finsupp.sum_of_support_subset c
    (hN.trans (range_mono (by omega))) _ (by simp)⟩

/-- Completing the squares in the tridiagonal form. -/
lemma squares (m : ℕ) (g : ℝ) (s y : ℕ → ℝ) (N : ℕ)
    (h : ∀ n < N, 0 < s (n + 1) ∧ s n = al m n - g ^ 2 * be m n / s (n + 1)) :
    ∑ n ∈ range (N + 1), al m n * H m n * y n ^ 2 -
      g * ∑ n ∈ range N, 2 * H m (n + 1) * y n * y (n + 1) =
    s 0 * (H m 0 * y 0 ^ 2) + H m N * (al m N - s N) * y N ^ 2 +
      ∑ n ∈ range N, H m (n + 1) * (s (n + 1) * y (n + 1) - g * y n) ^ 2 / s (n + 1) := by
  induction N with
  --> h : ∀ n < 0, 0 < s (n + 1) ∧ s n = al m n - g ^ 2 * be m n / s (n + 1)
  --> ⊢ ∑ n ∈ range (0 + 1), al m n * H m n * y n ^ 2 - g * ∑ n ∈ range 0, 2 * H m (n + 1) * y n * y (n + 1) = s 0 * (H m 0 * y 0 ^ 2) + H m 0 * (al m 0 - s 0) * y 0 ^ 2 + ∑ n ∈ range 0, …
  | zero => simp; /-> ⊢ al m 0 * H m 0 * y 0 ^ 2 = s 0 * (H m 0 * y 0 ^ 2) + H m 0 * (al m 0 - s 0) * y 0 ^ 2 -/ ring
  | succ N ih =>
    --> ih : (∀ n < N, 0 < s (n + 1) ∧ s n = al m n - g ^ 2 * be m n / s (n + 1)) → ∑ n ∈ range (N + 1), al m n * H m n * y n ^ 2 - g * ∑ n ∈ range N, 2 * H m (n + 1) * y n * y (n + 1) = s 0 * (H m 0 * y 0 ^ 2) + H m N * (al m N - s N) * y N ^ 2 + ∑ n ∈ range N, H m (n + 1) * (s (n + 1) * y (n + 1) - g * y n) ^ 2 / s (n + 1)
    --> h : ∀ n < N + 1, 0 < s (n + 1) ∧ s n = al m n - g ^ 2 * be m n / s (n + 1)
    --> ⊢ ∑ n ∈ range (N + 1 + 1), al m n * H m n * y n ^ 2 - g * ∑ n ∈ range (N + 1), 2 * H m (n + 1) * y n * y (n + 1) = s 0 * (H m 0 * y 0 ^ 2) + H m (N + 1) * (al m (N + 1) - s (N + 1)) * y (N + 1) ^ 2 + ∑ n ∈ range (N + 1), …
    have ih := ih fun n hn => h n (by omega)
    --> ih : ∑ n ∈ range (N + 1), al m n * H m n * y n ^ 2 - g * ∑ n ∈ range N, 2 * H m (n + 1) * y n * y (n + 1) = s 0 * (H m 0 * y 0 ^ 2) + H m N * (al m N - s N) * y N ^ 2 + ∑ n ∈ range N, H m (n + 1) * (s (n + 1) * y (n + 1) - g * y n) ^ 2 / s (n + 1)
    obtain ⟨h1, h2⟩ := h N (by omega)
    --> h1 : 0 < s (N + 1);  h2 : s N = al m N - g ^ 2 * be m N / s (N + 1)
    rw [sum_range_succ _ (N + 1), eq_add_of_sub_eq ih, sum_range_succ, sum_range_succ, H_succ m N, h2]
    generalize (∑ n ∈ range N, H m (n + 1) * (s (n + 1) * y (n + 1) - g * y n) ^ 2 / s (n + 1)) = A
    --> A : ℝ  ⊢ (long)
    generalize (∑ n ∈ range N, 2 * H m (n + 1) * y n * y (n + 1)) = B
    --> B : ℝ
    --> ⊢ s 0 * (H m 0 * y 0 ^ 2) + H m N * (al m N - (al m N - g ^ 2 * be m N / s (N + 1))) * y N ^ 2 + A + g * B + al m (N + 1) * (be m N * H m N) * y (N + 1) ^ 2 - g * (B + 2 * (be m N * H m N) * y N * y (N + 1)) = s 0 * (H m 0 * y 0 ^ 2) + be m N * H m N * (al m (N + 1) - s (N + 1)) * y (N + 1) ^ 2 + (A + be m N * H m N * (s (N + 1) * y (N + 1) - g * y N) ^ 2 / s (N + 1))
    field_simp
    --> ⊢ s 0 * H m 0 * y 0 ^ 2 * s (N + 1) + H m N * (al m N * s (N + 1) - (al m N * s (N + 1) - g ^ 2 * be m N)) * y N ^ 2 + s (N + 1) * A + g * s (N + 1) * B + H m N * be m N * s (N + 1) * al m (N + 1) * y (N + 1) ^ 2 - g * s (N + 1) * (B + H m N * be m N * y N * y (N + 1) * 2) = s (N + 1) * (s 0 * H m 0 * y 0 ^ 2 + H m N * be m N * y (N + 1) ^ 2 * (al m (N + 1) - s (N + 1))) + (s (N + 1) * A + H m N * be m N * …)
    ring

lemma first_le (m : ℕ) (y : ℕ → ℝ) (N : ℕ) :
    H m 0 * y 0 ^ 2 ≤ ∑ n ∈ range (N + 1), al m n * H m n * y n ^ 2 := by
  have h (n : ℕ) : 0 ≤ H m n * y n ^ 2 := mul_nonneg (H_pos m n).le (sq_nonneg _)
  refine le_trans ?_ (single_le_sum (a := 0) (fun n _ => ?_) (by simp))
  --> ⊢ H m 0 * y 0 ^ 2 ≤ al m 0 * H m 0 * y 0 ^ 2
  · nlinarith [h 0, one_le_al m 0]
  --> n : ℕ;  x✝ : n ∈ range (N + 1)  ⊢ 0 ≤ al m n * H m n * y n ^ 2
  · nlinarith [h n, one_le_al m n]

lemma poly_lower {m : ℕ} {g₀ g ε : ℝ} (h : NearCrit m (g₀ ^ 2) ε) (h0 : 0 < g₀) (hg : 0 ≤ g)
    (hle : g * (1 + ε) ≤ g₀) (p : ℝ[X]) : 0 ≤ Q m g p := by
  obtain ⟨N₀, h⟩ := h
  --> N₀ : ℕ
  --> h : ∀ N ≥ N₀, ∃ s, s N = al m N ∧ (∀ n < N, 0 < s (n + 1) ∧ s n = al m n - g₀ ^ 2 * be m n / s (n + 1)) ∧ |s 0| ≤ ε
  obtain ⟨N, hN, y, rfl⟩ := comb_span m p N₀
  --> N : ℕ;  hN : N ≥ N₀;  y : ℕ → ℝ  ⊢ 0 ≤ Q m g (comb m y N)
  obtain ⟨s, hs, hr, he⟩ := h N hN
  --> s : ℕ → ℝ;  hs : s N = al m N
  --> hr : ∀ n < N, 0 < s (n + 1) ∧ s n = al m n - g₀ ^ 2 * be m n / s (n + 1);  he : |s 0| ≤ ε
  have h1 := squares m g₀ s y N hr
  --> h1 : ∑ n ∈ range (N + 1), al m n * H m n * y n ^ 2 - g₀ * ∑ n ∈ range N, 2 * H m (n + 1) * y n * y (n + 1) = s 0 * (H m 0 * y 0 ^ 2) + H m N * (al m N - s N) * y N ^ 2 + ∑ n ∈ range N, H m (n + 1) * (s (n + 1) * y (n + 1) - g₀ * y n) ^ 2 / s (n + 1)
  have h2 := first_le m y N
  --> h2 : H m 0 * y 0 ^ 2 ≤ ∑ n ∈ range (N + 1), al m n * H m n * y n ^ 2
  have h3 : 0 ≤ ∑ n ∈ range N, H m (n + 1) * (s (n + 1) * y (n + 1) - g₀ * y n) ^ 2 / s (n + 1) :=
    sum_nonneg fun n hn => div_nonneg (mul_nonneg (H_pos _ _).le (sq_nonneg _)) (hr n (mem_range.1 hn)).1.le
  have h4 : 0 ≤ H m 0 * y 0 ^ 2 := mul_nonneg (H_pos m 0).le (sq_nonneg _)
  rw [Q, map_sub, map_smul, comb_kin, comb_pot, smul_eq_mul]
  --> ⊢ 0 ≤ ∑ n ∈ range (N + 1), al m n * H m n * y n ^ 2 - g * ∑ n ∈ range N, 2 * H m (n + 1) * y n * y (n + 1)
  rw [hs] at h1
  --> h1 : … = s 0 * (H m 0 * y 0 ^ 2) + H m N * (al m N - al m N) * y N ^ 2 + …
  generalize (∑ n ∈ range (N + 1), al m n * H m n * y n ^ 2) = A at *
  --> A : ℝ
  --> h1 : A - g₀ * ∑ n ∈ range N, 2 * H m (n + 1) * y n * y (n + 1) = s 0 * (H m 0 * y 0 ^ 2) + H m N * (al m N - al m N) * y N ^ 2 + ∑ n ∈ range N, H m (n + 1) * (s (n + 1) * y (n + 1) - g₀ * y n) ^ 2 / s (n + 1)
  --> h2 : H m 0 * y 0 ^ 2 ≤ A  ⊢ 0 ≤ A - g * ∑ n ∈ range N, 2 * H m (n + 1) * y n * y (n + 1)
  generalize (∑ n ∈ range N, 2 * H m (n + 1) * y n * y (n + 1)) = B at *
  --> B : ℝ;  h1 : A - g₀ * B = …  ⊢ 0 ≤ A - g * B
  have hε := (abs_nonneg _).trans he
  --> hε : 0 ≤ ε
  have h5 : g₀ * B ≤ (1 + ε) * A := by nlinarith [(abs_le.1 he).1]
  refine nonneg_of_mul_nonneg_right ?_ h0
  --> ⊢ 0 ≤ g₀ * (A - g * B)
  nlinarith [mul_le_mul_of_nonneg_left h5 hg, mul_le_mul_of_nonneg_left hle (h4.trans h2)]

lemma poly_upper {m : ℕ} {g₀ g ε : ℝ} (h : NearCrit m (g₀ ^ 2) ε) (h0 : 0 < g₀) (hg : 0 ≤ g)
    (hlt : g₀ < g * (1 - ε)) : ∃ p, Q m g p < 0 := by
  obtain ⟨N, h⟩ := h
  --> N : ℕ
  --> h : ∀ N_1 ≥ N, ∃ s, s N_1 = al m N_1 ∧ (∀ n < N_1, 0 < s (n + 1) ∧ s n = al m n - g₀ ^ 2 * be m n / s (n + 1)) ∧ |s 0| ≤ ε
  obtain ⟨s, hs, hr, he⟩ := h N le_rfl
  --> s : ℕ → ℝ;  hs : s N = al m N
  --> hr : ∀ n < N, 0 < s (n + 1) ∧ s n = al m n - g₀ ^ 2 * be m n / s (n + 1);  he : |s 0| ≤ ε
  let y (n : ℕ) : ℝ := ∏ i ∈ range n, g₀ / s (i + 1)
  have h1 := squares m g₀ s y N hr
  --> h1 : ∑ n ∈ range (N + 1), al m n * H m n * y n ^ 2 - g₀ * ∑ n ∈ range N, 2 * H m (n + 1) * y n * y (n + 1) = s 0 * (H m 0 * y 0 ^ 2) + H m N * (al m N - s N) * y N ^ 2 + ∑ n ∈ range N, H m (n + 1) * (s (n + 1) * y (n + 1) - g₀ * y n) ^ 2 / s (n + 1)
  have h2 := first_le m y N
  --> h2 : H m 0 * y 0 ^ 2 ≤ ∑ n ∈ range (N + 1), al m n * H m n * y n ^ 2
  have h3 : ∑ n ∈ range N, H m (n + 1) * (s (n + 1) * y (n + 1) - g₀ * y n) ^ 2 / s (n + 1) = 0 := by
    refine sum_eq_zero fun n hn => ?_
    --> n : ℕ;  hn : n ∈ range N
    have := (hr n (mem_range.1 hn)).1
    --> this : 0 < s (n + 1)
    rw [show y (n + 1) = y n * (g₀ / s (n + 1)) from prod_range_succ _ _]
    --> ⊢ H m (n + 1) * (s (n + 1) * (y n * (g₀ / s (n + 1))) - g₀ * y n) ^ 2 / s (n + 1) = 0
    field_simp
    --> ⊢ H m (n + 1) * y n ^ 2 * g₀ ^ 2 * (1 - 1) ^ 2 = s (n + 1) * 0
    ring
  have h4 : 0 < H m 0 * y 0 ^ 2 := by simpa [y] using H_pos m 0
  refine ⟨comb m y N, ?_⟩
  --> ⊢ Q m g (comb m y N) < 0
  rw [Q, map_sub, map_smul, comb_kin, comb_pot, smul_eq_mul]
  --> ⊢ ∑ n ∈ range (N + 1), al m n * H m n * y n ^ 2 - g * ∑ n ∈ range N, 2 * H m (n + 1) * y n * y (n + 1) < 0
  rw [hs, h3] at h1
  --> h1 : … = s 0 * (H m 0 * y 0 ^ 2) + H m N * (al m N - al m N) * y N ^ 2 + 0
  generalize (∑ n ∈ range (N + 1), al m n * H m n * y n ^ 2) = A at *
  --> A : ℝ
  --> h1 : A - g₀ * ∑ n ∈ range N, 2 * H m (n + 1) * y n * y (n + 1) = s 0 * (H m 0 * y 0 ^ 2) + H m N * (al m N - al m N) * y N ^ 2 + 0
  --> h2 : H m 0 * y 0 ^ 2 ≤ A  ⊢ A - g * ∑ n ∈ range N, 2 * H m (n + 1) * y n * y (n + 1) < 0
  generalize (∑ n ∈ range N, 2 * H m (n + 1) * y n * y (n + 1)) = B at *
  --> B : ℝ;  h1 : A - g₀ * B = s 0 * (H m 0 * y 0 ^ 2) + H m N * (al m N - al m N) * y N ^ 2 + 0
  --> ⊢ A - g * B < 0
  have hε := (abs_nonneg _).trans he
  --> hε : 0 ≤ ε
  have h5 : (1 - ε) * A ≤ g₀ * B := by nlinarith [(abs_le.1 he).2]
  refine neg_of_mul_neg_right ?_ h0.le
  --> ⊢ g₀ * (A - g * B) < 0
  nlinarith [mul_le_mul_of_nonneg_left h5 hg, mul_lt_mul_of_pos_left hlt (h4.trans_le h2)]

/-- If the form is nonnegative on polynomials, some truncated Frobenius series is a positive supersolution. -/
lemma supersolution {m : ℕ} {g δ : ℝ} (hQ : ∀ p, 0 ≤ Q m g p) (hg : 0 ≤ g) (hδ : 0 < δ) :
    ∃ p : ℝ[X], ∀ t, -1 ≤ t → t ≤ 1 → 0 < p.eval t ∧ 0 ≤ (Lop m p).eval t + (δ - g * t) * p.eval t := by
  by_contra hno
  --> hno : ¬∃ p, ∀ (t : ℝ), -1 ≤ t → t ≤ 1 → 0 < eval t p ∧ 0 ≤ eval t ((Lop m) p) + (δ - g * t) * eval t p
  --> ⊢ False
  have key (N : ℕ) (p : ℝ[X]) (a b : ℝ) (ha : 0 ≤ a) (hp : ∀ t, -1 ≤ t → 1 ≤ p.eval t)
      (hL : ∀ t, (Lop m p).eval t + (δ - g * t) * p.eval t = (1 + t) ^ N * (b - g * a * (1 + t))) :
      0 ≤ b ∧ δ ≤ 2 ^ N * b ∧ b ≤ 2 * g * a := by
    have hga := mul_nonneg hg ha
    --> hga : 0 ≤ g * a
    obtain ⟨t, h1, h2, h3⟩ : ∃ t : ℝ, 0 ≤ 1 + t ∧ t ≤ 1 ∧ δ ≤ (1 + t) ^ N * b := by
      by_contra! hc
      --> hc : ∀ (t : ℝ), 0 ≤ 1 + t → t ≤ 1 → (1 + t) ^ N * b < δ  ⊢ False
      have := avg_pos m (-(p * Lop m p - g • (X * p * p))) fun t h1 h2 => by
        --> t : ℝ;  h1 : -1 ≤ t;  h2 : t ≤ 1  ⊢ 0 < eval t (-(p * (Lop m) p - g • (X * p * p)))
        have h0 : 0 ≤ 1 + t := by linarith
        have h3 : 0 ≤ (1 + t) ^ N * (g * a * (1 + t)) := by positivity
        have h4 : (Lop m p).eval t - g * t * p.eval t < 0 := by nlinarith [hL t, hp t h1, hc t h0 h2]
        simp only [eval_neg, eval_sub, eval_mul, eval_smul, eval_X, smul_eq_mul]
        --> ⊢ 0 < -(eval t p * eval t ((Lop m) p) - g * (t * eval t p * eval t p))
        nlinarith [hp t h1]
      --> this : 0 < (avg m) (-(p * (Lop m) p - g • (X * p * p)))
      rw [map_neg] at this
      --> this : 0 < -(avg m) (p * (Lop m) p - g • (X * p * p))
      exact absurd (hQ p) (by unfold Q; /-> ⊢ ¬0 ≤ (avg m) (p * (Lop m) p - g • (X * p * p)) -/ linarith)
    have hb : 0 ≤ b := (pos_of_mul_pos_right (hδ.trans_le h3) (by positivity)).le
    refine ⟨hb, h3.trans (by gcongr; linarith), ?_⟩
    --> ⊢ b ≤ 2 * g * a
    by_contra! hc
    --> hc : 2 * g * a < b  ⊢ False
    refine hno ⟨p, fun t h1 h2 => ⟨by linarith [hp t h1], ?_⟩⟩
    --> h1✝ : 0 ≤ 1 + t✝;  h2✝ : t✝ ≤ 1;  h3 : δ ≤ (1 + t✝) ^ N * b;  h1 : -1 ≤ t
    --> ⊢ 0 ≤ eval t ((Lop m) p) + (δ - g * t) * eval t p
    rw [hL]
    --> ⊢ 0 ≤ (1 + t) ^ N * (b - g * a * (1 + t))
    exact mul_nonneg (pow_nonneg (by linarith) _) (by nlinarith)
  have ind (N : ℕ) : ∃ (p : ℝ[X]) (a b : ℝ), 0 ≤ a ∧ 2 ^ N * a ≤ g ^ N / N.factorial ∧
      (∀ t, -1 ≤ t → 1 ≤ p.eval t) ∧
      ∀ t, (Lop m p).eval t + (δ - g * t) * p.eval t = (1 + t) ^ N * (b - g * a * (1 + t)) := by
    induction N with
    --> ⊢ ∃ p a b, 0 ≤ a ∧ 2 ^ 0 * a ≤ g ^ 0 / ↑(Nat.factorial 0) ∧ (∀ (t : ℝ), -1 ≤ t → 1 ≤ eval t p) ∧ ∀ (t : ℝ), … = (1 + t) ^ 0 * (b - g * a * (1 + t))
    | zero => exact ⟨1, 1, (2 * m + 1) ^ 2 + δ + g, by simp, by simp, by simp, fun t => by simp [Lop_def]; /-> t : ℝ  ⊢ (2 * ↑m + 1) ^ 2 + (δ - g * t) = (2 * ↑m + 1) ^ 2 + δ + g - g * (1 + t) -/ ring⟩
    | succ N ih =>
      --> ih : ∃ p a b, 0 ≤ a ∧ 2 ^ N * a ≤ g ^ N / ↑N.factorial ∧ (∀ (t : ℝ), -1 ≤ t → 1 ≤ eval t p) ∧ ∀ (t : ℝ), eval t ((Lop m) p) + (δ - g * t) * eval t p = (1 + t) ^ N * (b - g * a * (1 + t))
      --> ⊢ ∃ p a b, 0 ≤ a ∧ 2 ^ (N + 1) * a ≤ g ^ (N + 1) / ↑(N + 1).factorial ∧ (∀ (t : ℝ), -1 ≤ t → 1 ≤ eval t p) ∧ ∀ (t : ℝ), … = (1 + t) ^ (N + 1) * (b - g * a * (1 + t))
      obtain ⟨p, a, b, ha, hN, hp, hL⟩ := ih
      --> p : ℝ[X];  a b : ℝ;  ha : 0 ≤ a;  hN : 2 ^ N * a ≤ g ^ N / ↑N.factorial
      --> hp : ∀ (t : ℝ), -1 ≤ t → 1 ≤ eval t p
      --> hL : ∀ (t : ℝ), eval t ((Lop m) p) + (δ - g * t) * eval t p = (1 + t) ^ N * (b - g * a * (1 + t))
      obtain ⟨hb, -, hb2⟩ := key N p a b ha hp hL
      --> hb : 0 ≤ b;  hb2 : b ≤ 2 * g * a
      obtain ⟨c, hc, rfl⟩ : ∃ c : ℝ, 0 ≤ c ∧ b = 8 * (N + 1) * (N + 1 + m) * c :=
        ⟨b / (8 * (N + 1) * (N + 1 + m)), by positivity, by field_simp⟩
      refine ⟨p + c • (1 + X) ^ (N + 1), c, ((2 * N + 2 * m + 3) ^ 2 + δ + g) * c - g * a, hc, ?_, ?_, ?_⟩
      --> ⊢ 2 ^ (N + 1) * c ≤ g ^ (N + 1) / ↑(N + 1).factorial
      · have h1 : 2 * c ≤ g * a / (N + 1) := by
          rw [le_div_iff₀ (by positivity)]
          --> ⊢ 2 * c * (↑N + 1) ≤ g * a
          have : 0 ≤ (N + 1) * (2 * N + 1 + 2 * m) * c := by positivity
          linarith
        calc 2 ^ (N + 1) * c = 2 ^ N * (2 * c) := by ring
          _ ≤ 2 ^ N * (g * a / (N + 1)) := by gcongr
          _ = g / (N + 1) * (2 ^ N * a) := by ring
          _ ≤ g / (N + 1) * (g ^ N / N.factorial) := by gcongr
          _ = _ := by rw [Nat.factorial_succ]; push_cast; field_simp; /-> ⊢ g * g ^ N = g ^ (N + 1) -/ ring
      --> ⊢ ∀ (t : ℝ), -1 ≤ t → 1 ≤ eval t (p + c • (1 + X) ^ (N + 1))
      · intro t ht
        --> t : ℝ;  ht : -1 ≤ t
        have : 0 ≤ c * (1 + t) ^ (N + 1) := mul_nonneg hc (pow_nonneg (by linarith) _)
        simp
        --> ⊢ 1 ≤ eval t p + c * (1 + t) ^ (N + 1)
        linarith [hp t ht]
      --> ⊢ ∀ (t : ℝ), eval t ((Lop m) (p + c • (1 + X) ^ (N + 1))) + (δ - g * t) * eval t (p + c • (1 + X) ^ (N + 1)) = (1 + t) ^ (N + 1) * (((2 * ↑N + 2 * ↑m + 3) ^ 2 + δ + g) * c - g * a - g * c * (1 + t))
      · intro t
        --> t : ℝ
        have h1 : (Lop m ((1 + X) ^ (N + 1))).eval t =
            (1 + t) ^ N * ((2 * N + 2 * m + 3) ^ 2 * (1 + t) - 8 * (N + 1) * (N + 1 + m)) := by
          rcases N with _ | N <;> simp [Lop_def, derivative_pow] <;> ring
        simp [h1]
        --> ⊢ eval t ((Lop m) p) + c * ((1 + t) ^ N * ((2 * ↑N + 2 * ↑m + 3) ^ 2 * (1 + t) - 8 * (↑N + 1) * (↑N + 1 + ↑m))) + (δ - g * t) * (eval t p + c * (1 + t) ^ (N + 1)) = …
        linear_combination hL t
  have := ge_of_tendsto' ((FloorSemiring.tendsto_pow_div_factorial_atTop g).const_mul (2 * g))
    (b := δ) fun N => by
      --> N : ℕ  ⊢ δ ≤ 2 * g * (g ^ N / ↑N.factorial)
      obtain ⟨p, a, b, ha, hN, hp, hL⟩ := ind N
      --> p : ℝ[X];  a b : ℝ;  ha : 0 ≤ a;  hN : 2 ^ N * a ≤ g ^ N / ↑N.factorial
      --> hp : ∀ (t : ℝ), -1 ≤ t → 1 ≤ eval t p
      --> hL : ∀ (t : ℝ), eval t ((Lop m) p) + (δ - g * t) * eval t p = (1 + t) ^ N * (b - g * a * (1 + t))
      obtain ⟨-, h1, h2⟩ := key N p a b ha hp hL
      --> h1 : δ ≤ 2 ^ N * b;  h2 : b ≤ 2 * g * a
      calc δ ≤ 2 ^ N * (2 * g * a) := h1.trans (by gcongr)
        _ = 2 * g * (2 ^ N * a) := by ring
        _ ≤ _ := by gcongr
  --> this : δ ≤ 2 * g * 0
  linarith

end Dipole
end

/-! ## The one-dimensional inequalities, and the trial functions that show them to be sharp -/

noncomputable section
namespace Dipole
open Real Polynomial

lemma integral_nonneg_of_deriv {f : ℝ → ℝ} {b : ℝ} (B : ℝ → ℝ) (hb : 0 ≤ b) (hf : Continuous f)
    (hB : ∀ x, 0 ≤ x → x ≤ b → ∃ d, HasDerivAt B d x ∧ d ≤ f x) (h : B b = B 0) :
    0 ≤ ∫ x in (0 : ℝ)..b, f x := by
  choose! d hd using hB
  --> d : ℝ → ℝ;  hd : ∀ (x : ℝ), 0 ≤ x → x ≤ b → HasDerivAt B (d x) x ∧ d x ≤ f x
  have := intervalIntegral.sub_le_integral_of_hasDeriv_right_of_le hb (g := B) (g' := d) (φ := f)
    (fun x hx => (hd x hx.1 hx.2).1.continuousAt.continuousWithinAt)
    (fun x hx => (hd x hx.1.le hx.2.le).1.hasDerivWithinAt) hf.integrableOn_Icc
    (fun x hx => (hd x hx.1.le hx.2.le).2)
  --> this : B b - B 0 ≤ ∫ (y : ℝ) in 0..b, f y
  linarith

/-- Hardy's inequality in the radial spheroidal coordinate. -/
lemma hardy {f f' : ℝ → ℝ} {M : ℝ} (hM : 0 ≤ M) (hd : ∀ x, HasDerivAt f (f' x) x)
    (hc : Continuous f') (h0 : f M = 0) : 0 ≤ ∫ x in (0 : ℝ)..M, sinh x * (4 * f' x ^ 2 - f x ^ 2) := by
  have hf : Continuous f := continuous_iff_continuousAt.2 fun x => (hd x).continuousAt
  refine integral_nonneg_of_deriv (fun x => -2 * (sinh x * f x ^ 2)) hM (by fun_prop)
    (fun x hx _ => ⟨_, ((hasDerivAt_sinh x).fun_mul ((hd x).fun_pow 2)).const_mul (-2), ?_⟩) (by simp [h0])
  --> x : ℝ;  hx : 0 ≤ x;  x✝ : x ≤ M
  --> ⊢ -2 * (cosh x * f x ^ 2 + sinh x * (↑2 * f x ^ (2 - 1) * f' x)) ≤ sinh x * (4 * f' x ^ 2 - f x ^ 2)
  have h1 := mul_nonneg (sinh_nonneg_iff.2 hx) (sq_nonneg (2 * f' x + f x))
  --> h1 : 0 ≤ sinh x * (2 * f' x + f x) ^ 2
  have h2 := mul_le_mul_of_nonneg_right (sinh_lt_cosh x).le (sq_nonneg (f x))
  --> h2 : sinh x * f x ^ 2 ≤ cosh x * f x ^ 2
  simp only [Nat.cast_ofNat, Nat.add_one_sub_one, pow_one]
  --> ⊢ -2 * (cosh x * f x ^ 2 + sinh x * (2 * f x * f' x)) ≤ sinh x * (4 * f' x ^ 2 - f x ^ 2)
  linarith

lemma angular_lower {m : ℕ} {g : ℝ} (hQ : ∀ p, 0 ≤ Q m g p) (hg : 0 ≤ g) {u u' w : ℝ → ℝ}
    (hd : ∀ x, HasDerivAt u (u' x) x) (hc : Continuous u') (hw : Continuous w)
    (hm : ∀ x, m * u x = sin x * w x) :
    0 ≤ ∫ x in (0 : ℝ)..π, sin x * (4 * (u' x ^ 2 + w x ^ 2) + (1 - g * cos x) * u x ^ 2) := by
  have hu : Continuous u := continuous_iff_continuousAt.2 fun x => (hd x).continuousAt
  have key (δ : ℝ) (hδ : 0 < δ) : 0 ≤ (∫ x in (0 : ℝ)..π,
      sin x * (4 * (u' x ^ 2 + w x ^ 2) + (1 - g * cos x) * u x ^ 2)) +
      δ * ∫ x in (0 : ℝ)..π, sin x * u x ^ 2 := by
    rw [← intervalIntegral.integral_const_mul, ← intervalIntegral.integral_add
      (Continuous.intervalIntegrable (by fun_prop) _ _) (Continuous.intervalIntegrable (by fun_prop) _ _)]
    --> ⊢ 0 ≤ ∫ (x : ℝ) in 0..π, sin x * (4 * (u' x ^ 2 + w x ^ 2) + (1 - g * cos x) * u x ^ 2) + δ * (sin x * u x ^ 2)
    obtain ⟨p, hp⟩ := supersolution hQ hg hδ
    --> p : ℝ[X]
    --> hp : ∀ (t : ℝ), -1 ≤ t → t ≤ 1 → 0 < eval t p ∧ 0 ≤ eval t ((Lop m) p) + (δ - g * t) * eval t p
    refine integral_nonneg_of_deriv (fun x => 4 * ((m * cos x -
      sin x ^ 2 * (p.derivative.eval (cos x) / p.eval (cos x))) * u x ^ 2)) pi_pos.le (by fun_prop)
      (fun x h0 h1 => ?_) ?_
    --> x : ℝ;  h0 : 0 ≤ x;  h1 : x ≤ π
    --> ⊢ ∃ d, HasDerivAt (fun x => 4 * ((↑m * cos x - sin x ^ 2 * (eval (cos x) (derivative p) / eval (cos x) p)) * u x ^ 2)) d x ∧ d ≤ …
    · obtain ⟨hp0, hp1⟩ := hp _ (neg_one_le_cos x) (cos_le_one x)
      --> hp0 : 0 < eval (cos x) p;  hp1 : 0 ≤ eval (cos x) ((Lop m) p) + (δ - g * cos x) * eval (cos x) p
      refine ⟨_, ((((hasDerivAt_cos x).const_mul (m : ℝ)).fun_sub (((hasDerivAt_sin x).fun_pow 2).fun_mul
        ((hasDeriv_cos _ x).fun_div (hasDeriv_cos p x) hp0.ne'))).fun_mul ((hd x).fun_pow 2)).const_mul 4, ?_⟩
      --> ⊢ 4 * ((↑m * -sin x - (↑2 * sin x ^ (2 - 1) * cos x * … + sin x ^ 2 * ((eval (cos x) (derivative (derivative p)) * -sin x * eval (cos x) p - eval (cos x) (derivative p) * (eval (cos x) (derivative p) * -sin x)) / eval (cos x) p ^ 2))) * u x ^ 2 + (↑m * cos x - sin x ^ 2 * (eval (cos x) (derivative p) / eval (cos x) p)) * (↑2 * u x ^ (2 - 1) * u' x)) ≤ …
      have hs := sin_nonneg_of_nonneg_of_le_pi h0 h1
      --> hs : 0 ≤ sin x
      have h2 := mul_nonneg hs (add_nonneg (mul_nonneg (div_nonneg hp1 hp0.le) (sq_nonneg (u x)))
        (sq_nonneg (2 * (u' x - cos x * w x + sin x * (p.derivative.eval (cos x) / p.eval (cos x)) * u x))))
      --> h2 : 0 ≤ sin x * ((eval (cos x) ((Lop m) p) + (δ - g * cos x) * eval (cos x) p) / eval (cos x) p * u x ^ 2 + (2 * (u' x - cos x * w x + sin x * (eval (cos x) (derivative p) / eval (cos x) p) * u x)) ^ 2)
      rw [← sub_nonneg]
      --> ⊢ 0 ≤ … - 4 * ((↑m * -sin x - (↑2 * sin x ^ (2 - 1) * cos x * (eval (cos x) (derivative p) / eval (cos x) p) + sin x ^ 2 * ((eval (cos x) (derivative (derivative p)) * -sin x * eval (cos x) p - eval (cos x) (derivative p) * (eval (cos x) (derivative p) * -sin x)) / eval (cos x) p ^ 2))) * u x ^ 2 + (↑m * cos x - sin x ^ 2 * (eval (cos x) (derivative p) / eval (cos x) p)) * (↑2 * u x ^ (2 - 1) * u' x))
      refine h2.trans_eq ?_
      simp [Lop_def]
      have e1 := hm x
      --> e1 : ↑m * u x = sin x * w x  ⊢ (long)
      have e2 := sin_sq_add_cos_sq x
      --> e2 : sin x ^ 2 + cos x ^ 2 = 1  ⊢ (long)
      field_simp
      clear * - e1 e2
      grind
    --> ⊢ 4 * ((↑m * cos π - sin π ^ 2 * (eval (cos π) (derivative p) / eval (cos π) p)) * u π ^ 2) = 4 * ((↑m * cos 0 - sin 0 ^ 2 * (eval (cos 0) (derivative p) / eval (cos 0) p)) * u 0 ^ 2)
    · have e0 := hm 0
      --> e0 : ↑m * u 0 = sin 0 * w 0
      have e1 := hm π
      --> e1 : ↑m * u π = sin π * w π
      simp only [sin_zero, sin_pi, cos_zero, cos_pi] at e0 e1 ⊢
      --> e0 : ↑m * u 0 = 0 * w 0;  e1 : ↑m * u π = 0 * w π
      --> ⊢ 4 * ((↑m * -1 - 0 ^ 2 * (eval (-1) (derivative p) / eval (-1) p)) * u π ^ 2) = 4 * ((↑m * 1 - 0 ^ 2 * (eval 1 (derivative p) / eval 1 p)) * u 0 ^ 2)
      linear_combination -4 * u 0 * e0 - 4 * u π * e1
  generalize (∫ x in (0 : ℝ)..π, sin x * u x ^ 2) = B at key
  --> B : ℝ;  key : ∀ (δ : ℝ), 0 < δ → 0 ≤ … + δ * B
  generalize (∫ x in (0 : ℝ)..π, sin x * (4 * (u' x ^ 2 + w x ^ 2) + (1 - g * cos x) * u x ^ 2)) = A at *
  --> A : ℝ;  key : ∀ (δ : ℝ), 0 < δ → 0 ≤ A + δ * B  ⊢ 0 ≤ A
  by_contra! hA
  --> hA : A < 0  ⊢ False
  obtain ⟨δ, h1, h2⟩ := exists_pos_mul_lt (neg_pos.2 hA) B
  --> δ : ℝ;  h1 : 0 < δ;  h2 : B * δ < -A
  linarith [key δ h1]

lemma angular_upper {m : ℕ} {g : ℝ} {p : ℝ[X]} (hQ : Q m g p < 0) :
    ∃ (u u' w : ℝ → ℝ) (ε : ℝ), 0 < ε ∧ (∀ x, u x = sin x ^ m * p.eval (cos x)) ∧
      (∀ x, HasDerivAt u (u' x) x) ∧ Continuous u ∧ Continuous u' ∧ Continuous w ∧
      (∀ x, m * u x = sin x * w x) ∧
      ∫ x in (0 : ℝ)..π, sin x * (4 * (u' x ^ 2 + w x ^ 2) + (1 + ε - g * cos x) * u x ^ 2) < 0 := by
  obtain ⟨ε, h1, h2⟩ := exists_pos_mul_lt (neg_pos.2 hQ) (avg m (p * p))
  --> ε : ℝ;  h1 : 0 < ε;  h2 : (avg m) (p * p) * ε < -Q m g p
  have hT (x : ℝ) : m * sin x ^ m = sin x * (m * sin x ^ (m - 1)) := by
    rcases m with _ | m
    --> hQ : Q 0 g p < 0;  h2 : (avg 0) (p * p) * ε < -Q 0 g p
    --> ⊢ ↑0 * sin x ^ 0 = sin x * (↑0 * sin x ^ (0 - 1))
    · simp
    --> hQ : Q (m + 1) g p < 0;  h2 : (avg (m + 1)) (p * p) * ε < -Q (m + 1) g p
    --> ⊢ ↑(m + 1) * sin x ^ (m + 1) = sin x * (↑(m + 1) * sin x ^ (m + 1 - 1))
    · simp; /-> ⊢ (↑m + 1) * sin x ^ (m + 1) = sin x * ((↑m + 1) * sin x ^ m) -/ ring
  have hd (x : ℝ) := ((hasDerivAt_sin x).fun_pow m).fun_mul (hasDeriv_cos p x)
  --> hd : ∀ (x : ℝ), HasDerivAt (fun i => sin i ^ m * eval (cos i) p) (↑m * sin x ^ (m - 1) * cos x * eval (cos x) p + sin x ^ m * (eval (cos x) (derivative p) * -sin x)) x
  refine ⟨_, _, fun x => m * sin x ^ (m - 1) * p.eval (cos x), ε, h1, fun _ => rfl, hd, by fun_prop,
    by fun_prop, by fun_prop, fun x => by linear_combination p.eval (cos x) * hT x, ?_⟩
  --> ⊢ ∫ (x : ℝ) in 0..π, sin x * (4 * ((↑m * sin x ^ (m - 1) * cos x * eval (cos x) p + sin x ^ m * (eval (cos x) (derivative p) * -sin x)) ^ 2 + (fun x => ↑m * sin x ^ (m - 1) * eval (cos x) p) x ^ 2) + (1 + ε - g * cos x) * (sin x ^ m * eval (cos x) p) ^ 2) < 0
  refine lt_of_le_of_lt (b := avg m (p * Lop m p - g • (X * p * p) + ε • (p * p))) ?_
    (by rw [map_add, map_smul, ← Q, smul_eq_mul]; /-> ⊢ Q m g p + ε * (avg m) (p * p) < 0 -/ linarith)
  --> ⊢ … ≤ (avg m) (p * (Lop m) p - g • (X * p * p) + ε • (p * p))
  rw [← sub_nonneg, avg_def, ← intervalIntegral.integral_sub
    (Continuous.intervalIntegrable (by fun_prop) _ _) (Continuous.intervalIntegrable (by fun_prop) _ _)]
  --> ⊢ 0 ≤ ∫ (x : ℝ) in 0..π, sin x ^ (2 * m + 1) * eval (cos x) … - sin x * (4 * ((↑m * sin x ^ (m - 1) * cos x * eval (cos x) p + sin x ^ m * (eval (cos x) (derivative p) * -sin x)) ^ 2 + (fun x => ↑m * sin x ^ (m - 1) * eval (cos x) p) x ^ 2) + (1 + ε - g * cos x) * (sin x ^ m * eval (cos x) p) ^ 2)
  refine integral_nonneg_of_deriv (fun x => 4 * ((sin x ^ 2 * p.derivative.eval (cos x) -
      m * cos x * p.eval (cos x)) * sin x ^ m * (sin x ^ m * p.eval (cos x)))) pi_pos.le (by fun_prop)
      (fun x _ _ => ⟨_, ((((((hasDerivAt_sin x).fun_pow 2).fun_mul (hasDeriv_cos _ x)).fun_sub
        (((hasDerivAt_cos x).const_mul (m : ℝ)).fun_mul (hasDeriv_cos p x))).fun_mul
        ((hasDerivAt_sin x).fun_pow m)).fun_mul (hd x)).const_mul 4, le_of_eq ?_⟩) ?_
  --> x : ℝ;  x✝¹ : 0 ≤ x;  x✝ : x ≤ π  ⊢ (long)
  · have e1 := hT x
    --> e1 : ↑m * sin x ^ m = sin x * (↑m * sin x ^ (m - 1))  ⊢ (long)
    have e2 := sin_sq_add_cos_sq x
    --> e2 : sin x ^ 2 + cos x ^ 2 = 1  ⊢ (long)
    rw [show sin x ^ (2 * m + 1) = sin x * (sin x ^ m) ^ 2 by ring]
    simp [Lop_def]
    generalize m * sin x ^ (m - 1) = T at *
    --> T : ℝ;  e1 : ↑m * sin x ^ m = sin x * T  ⊢ (long)
    generalize sin x ^ m = S at *
    --> S : ℝ;  e1 : ↑m * S = sin x * T  ⊢ (long)
    clear * - e1 e2
    grind
  --> ⊢ 4 * ((sin π ^ 2 * eval (cos π) (derivative p) - ↑m * cos π * eval (cos π) p) * sin π ^ m * (sin π ^ m * eval (cos π) p)) = 4 * ((sin 0 ^ 2 * eval (cos 0) (derivative p) - ↑m * cos 0 * eval (cos 0) p) * sin 0 ^ m * (sin 0 ^ m * eval (cos 0) p))
  · rcases m with _ | m <;> simp

lemma contDiff_cut {E : Type} [NormedAddCommGroup E] [NormedSpace ℝ E] {f r : E → ℝ} {a b : ℝ}
    (hr : Continuous r) (hab : a < b) (h0 : ∀ x, r x < b → f x = 0)
    (h1 : ∀ x, a < r x → ContDiffAt ℝ (⊤ : ℕ∞) f x) : ContDiff ℝ (⊤ : ℕ∞) f := by
  refine contDiff_iff_contDiffAt.2 fun x => ?_
  --> x : E  ⊢ ContDiffAt ℝ (↑⊤) f x
  rcases lt_or_ge (r x) b with h | h
  --> h : r x < b
  · exact (contDiffAt_const (c := (0 : ℝ))).congr_of_eventuallyEq
      (((hr.tendsto x).eventually (gt_mem_nhds h)).mono h0)
  --> h : b ≤ r x
  · exact h1 x (hab.trans_le h)

lemma contDiff_div {f k : ℝ → ℝ} (hf : ContDiff ℝ (⊤ : ℕ∞) f) (h0 : ∀ x ≤ 1, f x = 0)
    (hk : ∀ x, 0 < x → ContDiffAt ℝ (⊤ : ℕ∞) k x ∧ k x ≠ 0) : ContDiff ℝ (⊤ : ℕ∞) fun x => f x / k x :=
  contDiff_cut continuous_id one_pos (fun x hx => by simp [h0 x hx.le])
    fun x hx => hf.contDiffAt.div (hk x hx).1 (hk x hx).2

lemma deriv_zero_of_open {f : ℝ → ℝ} {s : Set ℝ} (hs : IsOpen s) (h : ∀ x ∈ s, f x = 0) {x : ℝ}
    (hx : x ∈ s) : deriv f x = 0 := by
  rw [(Filter.eventuallyEq_of_mem (g := fun _ => 0) (hs.mem_nhds hx) h).deriv_eq, deriv_const]

lemma radial_pointwise {s c t A B k : ℝ} (ht : 0 < t) (ht1 : t ≤ 1) (hs : 0 < s) (hst : 1 / s ≤ t)
    (hc : c ^ 2 = s ^ 2 + 1) :
    (2 * t * A - c / s * B) ^ 2 + 4 * (k * B / s) ^ 2 ≤ B ^ 2 + t * (8 * A ^ 2 + (3 + 4 * k ^ 2) * B ^ 2) := by
  have h1 : (1 / s) ^ 2 ≤ t := (pow_le_pow_left₀ (by positivity) hst 2).trans (by nlinarith)
  have h2 : (c / s) ^ 2 ≤ 1 + t := by
    have : (c / s) ^ 2 = 1 + (1 / s) ^ 2 := by field_simp; /-> ⊢ c ^ 2 = s ^ 2 + 1 -/ exact hc
    linarith
  have h3 : (k * B / s) ^ 2 ≤ t * (k * B) ^ 2 :=
    le_of_eq_of_le (by ring) (mul_le_mul_of_nonneg_right h1 (sq_nonneg _))
  have h4 : (1 + t) * (c / s) ^ 2 ≤ 1 + 3 * t := by nlinarith
  have h5 : t ^ 2 ≤ t := by nlinarith
  linarith [mul_le_mul_of_nonneg_right h4 (sq_nonneg B), mul_le_mul_of_nonneg_right h5 (sq_nonneg A),
    mul_nonneg ht.le (sq_nonneg (2 * A + c / s * B))]

/-- Hardy's constant is sharp, even with the centrifugal term. -/
lemma radial_upper (m : ℕ) {ε : ℝ} (hε : 0 < ε) : ∃ (f : ℝ → ℝ) (M : ℝ), 0 < M ∧
    ContDiff ℝ (⊤ : ℕ∞) f ∧ (∀ x ≤ 1, f x = 0) ∧ (∀ x ≥ M, f x = 0) ∧
    ∫ x in (0 : ℝ)..M, sinh x * (4 * (deriv f x ^ 2 + (m * f x / sinh x) ^ 2) - (1 + ε) * f x ^ 2) < 0 ∧
    0 < ∫ x in (0 : ℝ)..M, sinh x * f x ^ 2 := by
  obtain ⟨χ, hχ, h0, h2⟩ : ∃ χ : ℝ → ℝ, ContDiff ℝ (⊤ : ℕ∞) χ ∧ (∀ x, x ≤ 1 ∨ 3 ≤ x → χ x = 0) ∧ χ 2 = 1 := by
    let b : ContDiffBump (2 : ℝ) := ⟨1 / 2, 1, by norm_num, by norm_num⟩
    refine ⟨b, b.contDiff, fun x hx => b.zero_of_le_dist ?_, b.one_of_mem_closedBall (by simp [b])⟩
    --> x : ℝ;  hx : x ≤ 1 ∨ 3 ≤ x  ⊢ b.rOut ≤ dist x 2
    show 1 ≤ |x - 2|
    rcases hx with hx | hx <;> linarith [le_abs_self (x - 2), neg_le_abs (x - 2)]
  have c0 := hχ.continuous
  --> c0 : Continuous χ
  have c1 : Continuous (deriv χ) := hχ.continuous_deriv (by simp)
  have hA : 0 < ∫ x in (0 : ℝ)..3, χ x ^ 2 :=
    intervalIntegral.integral_pos (by norm_num) (by fun_prop) (fun _ _ => sq_nonneg _) ⟨2, by norm_num [h2]⟩
  set K : ℝ → ℝ := fun x => 8 * deriv χ x ^ 2 + (3 + 4 * (m : ℝ) ^ 2) * χ x ^ 2 with hK
  have cK : Continuous K := by fun_prop
  obtain ⟨T, hT, hT1⟩ : ∃ T : ℝ, T⁻¹ * (∫ x in (0 : ℝ)..3, K x) < ε * ∫ x in (0 : ℝ)..3, χ x ^ 2 ∧ 1 ≤ T :=
    (((tendsto_inv_atTop_zero.mul_const _).eventually
      (gt_mem_nhds (by rw [zero_mul]; positivity))).and (Filter.eventually_ge_atTop 1)).exists
  have hT0 : 0 < T := by linarith
  have hz (x : ℝ) (hx : x ≤ T) : χ (x / T) = 0 := h0 _ (.inl ((div_le_one hT0).2 hx))
  set f : ℝ → ℝ := fun x => χ (x / T) / √(sinh x) with hf
  have sf : ContDiff ℝ (⊤ : ℕ∞) f := contDiff_div (by fun_prop) (fun x hx => hz x (by linarith))
    fun x hx => ⟨contDiff_sinh.contDiffAt.sqrt (by positivity), by positivity⟩
  have f0 := sf.continuous
  --> f0 : Continuous f
  have f1 : Continuous (deriv f) := sf.continuous_deriv (by simp)
  have fz (x : ℝ) (hx : x ≤ T) : f x = 0 := by simp [f, hz x hx]
  have f2 : Continuous fun x => m * f x / sinh x := (contDiff_div (contDiff_const.mul sf)
    (fun x hx => by simp [fz x (by linarith)]) fun x hx => ⟨contDiff_sinh.contDiffAt, by positivity⟩).continuous
  refine ⟨f, 3 * T, by positivity, sf, fun x hx => fz x (by linarith),
    fun x hx => by simp [f, h0 _ (.inr ((le_div_iff₀ hT0).2 hx))], ?_, ?_⟩
  --> ⊢ ∫ (x : ℝ) in 0..3 * T, sinh x * (4 * (deriv f x ^ 2 + (↑m * f x / sinh x) ^ 2) - (1 + ε) * f x ^ 2) < 0
  · refine lt_of_le_of_lt (b := ∫ x in (0 : ℝ)..3 * T, (fun y => T⁻¹ * K y - ε * χ y ^ 2) (x / T)) ?_ ?_
    --> ⊢ … ≤ ∫ (x : ℝ) in 0..3 * T, (fun y => T⁻¹ * K y - ε * χ y ^ 2) (x / T)
    · refine intervalIntegral.integral_mono_on (by positivity) (Continuous.intervalIntegrable
        (continuous_sinh.mul ((continuous_const.mul ((f1.pow 2).add (f2.pow 2))).sub
          (continuous_const.mul (f0.pow 2)))) _ _)
        (Continuous.intervalIntegrable (by fun_prop) _ _) fun x _ => ?_
      --> x : ℝ;  x✝ : x ∈ Set.Icc 0 (3 * T)
      --> ⊢ sinh x * (4 * (deriv f x ^ 2 + (↑m * f x / sinh x) ^ 2) - (1 + ε) * f x ^ 2) ≤ (fun y => T⁻¹ * K y - ε * χ y ^ 2) (x / T)
      rcases lt_or_ge x T with hx | hx
      --> hx : x < T
      · rw [fz x hx.le, deriv_zero_of_open isOpen_Iio (fun y hy => fz y (le_of_lt hy)) hx]
        --> ⊢ sinh x * (4 * (0 ^ 2 + (↑m * 0 / sinh x) ^ 2) - (1 + ε) * 0 ^ 2) ≤ (fun y => T⁻¹ * K y - ε * χ y ^ 2) (x / T)
        simp [hz x hx.le, K]
        --> ⊢ 0 ≤ T⁻¹ * (8 * deriv χ (x / T) ^ 2)
        positivity
      --> hx : T ≤ x
      have hsT : T ≤ sinh x := hx.trans (self_le_sinh_iff.2 (by linarith))
      have hs : 0 < sinh x := by linarith
      have hd := (((hχ.differentiable (by simp)) (x / T)).hasDerivAt.comp x ((hasDerivAt_id' x).div_const T)).fun_div
        ((hasDerivAt_sinh x).sqrt hs.ne') (by positivity)
      --> hd : HasDerivAt (fun y => (χ ∘ fun x => x / T) y / √(sinh y)) ((deriv χ (x / T) * (1 / T) * √(sinh x) - (χ ∘ fun x => x / T) x * (cosh x / (2 * √(sinh x)))) / √(sinh x) ^ 2) x
      have := radial_pointwise (A := deriv χ (x / T)) (B := χ (x / T)) (k := m) (inv_pos.2 hT0)
        (inv_le_one_of_one_le₀ hT1) hs (by rw [one_div]; gcongr) (cosh_sq x)
      --> this : (2 * T⁻¹ * deriv χ (x / T) - cosh x / sinh x * χ (x / T)) ^ 2 + 4 * (↑m * χ (x / T) / sinh x) ^ 2 ≤ χ (x / T) ^ 2 + T⁻¹ * (8 * deriv χ (x / T) ^ 2 + (3 + 4 * ↑m ^ 2) * χ (x / T) ^ 2)
      refine le_of_eq_of_le ?_ ((sub_le_sub_right this ((1 + ε) * χ (x / T) ^ 2)).trans_eq (by simp only [K]; /-> ⊢ χ (x / T) ^ 2 + T⁻¹ * (8 * deriv χ (x / T) ^ 2 + (3 + 4 * ↑m ^ 2) * χ (x / T) ^ 2) - (1 + ε) * χ (x / T) ^ 2 = T⁻¹ * (8 * deriv χ (x / T) ^ 2 + (3 + 4 * ↑m ^ 2) * χ (x / T) ^ 2) - ε * χ (x / T) ^ 2 -/ ring))
      --> ⊢ … = (2 * T⁻¹ * deriv χ (x / T) - cosh x / sinh x * χ (x / T)) ^ 2 + 4 * (↑m * χ (x / T) / sinh x) ^ 2 - (1 + ε) * χ (x / T) ^ 2
      rw [show deriv f x = _ from hd.deriv]
      --> ⊢ sinh x * (4 * (((deriv χ (x / T) * (1 / T) * √(sinh x) - (χ ∘ fun x => x / T) x * (cosh x / (2 * √(sinh x)))) / √(sinh x) ^ 2) ^ 2 + (↑m * f x / sinh x) ^ 2) - (1 + ε) * f x ^ 2) = …
      simp only [f, Function.comp]
      --> ⊢ sinh x * (4 * (((… - χ (x / T) * (cosh x / (2 * √(sinh x)))) / √(sinh x) ^ 2) ^ 2 + (↑m * (χ (x / T) / √(sinh x)) / sinh x) ^ 2) - (1 + ε) * (χ (x / T) / √(sinh x)) ^ 2) = …
      obtain ⟨r, hr, e⟩ : ∃ r, 0 < r ∧ sinh x = r ^ 2 := ⟨_, sqrt_pos.2 hs, (sq_sqrt hs.le).symm⟩
      rw [e, sqrt_sq hr.le]
      --> ⊢ r ^ 2 * (4 * (((deriv χ (x / T) * (1 / T) * r - χ (x / T) * (cosh x / (2 * r))) / r ^ 2) ^ 2 + (↑m * (χ (x / T) / r) / r ^ 2) ^ 2) - (1 + ε) * (χ (x / T) / r) ^ 2) = (2 * T⁻¹ * deriv χ (x / T) - cosh x / r ^ 2 * χ (x / T)) ^ 2 + 4 * (↑m * χ (x / T) / r ^ 2) ^ 2 - (1 + ε) * χ (x / T) ^ 2
      field_simp
      --> ⊢ 4 * ((r ^ 2 * deriv χ (x / T) * 2 - T * χ (x / T) * cosh x) ^ 2 + T ^ 2 * χ (x / T) ^ 2 * 2 ^ 2 * ↑m ^ 2) - r ^ 4 * T ^ 2 * χ (x / T) ^ 2 * 2 ^ 2 * (1 + ε) = 2 ^ 2 * ((r ^ 2 * deriv χ (x / T) * 2 - T * χ (x / T) * cosh x) ^ 2 + 4 * T ^ 2 * χ (x / T) ^ 2 * ↑m ^ 2 - r ^ 4 * T ^ 2 * χ (x / T) ^ 2 * (1 + ε))
      ring
    --> ⊢ ∫ (x : ℝ) in 0..3 * T, (fun y => T⁻¹ * K y - ε * χ y ^ 2) (x / T) < 0
    · rw [intervalIntegral.integral_comp_div (fun y => T⁻¹ * K y - ε * χ y ^ 2) hT0.ne', zero_div,
        mul_div_cancel_right₀ _ hT0.ne', intervalIntegral.integral_sub
        (Continuous.intervalIntegrable (by fun_prop) _ _) (Continuous.intervalIntegrable (by fun_prop) _ _),
        intervalIntegral.integral_const_mul, intervalIntegral.integral_const_mul]
      --> ⊢ T • ((T⁻¹ * ∫ (x : ℝ) in 0..3, K x) - ε * ∫ (x : ℝ) in 0..3, χ x ^ 2) < 0
      exact mul_neg_of_pos_of_neg hT0 (by linarith)
  --> ⊢ 0 < ∫ (x : ℝ) in 0..3 * T, sinh x * f x ^ 2
  · refine intervalIntegral.integral_pos (by positivity) (continuous_sinh.mul (f0.pow 2)).continuousOn
      (fun x hx => by have := hx.1; positivity) ⟨2 * T, ⟨by linarith, by linarith⟩, ?_⟩
    --> ⊢ 0 < sinh (2 * T) * f (2 * T) ^ 2
    simp only [f, mul_div_cancel_right₀ _ hT0.ne', h2]
    --> ⊢ 0 < sinh (2 * T) * (1 / √(sinh (2 * T))) ^ 2
    positivity

end Dipole
end

/-! ## The energy in prolate spheroidal coordinates -/

noncomputable section
namespace Dipole
open Real Set

def Φ (a μ θ φ : ℝ) : Space :=
  !₂[a * sinh μ * sin θ * cos φ, a * sinh μ * sin θ * sin φ, a * cosh μ * cos θ]

lemma norm_three {x : Space} {r : ℝ} (hr : 0 ≤ r) (h : x 0 ^ 2 + x 1 ^ 2 + x 2 ^ 2 = r ^ 2) : ‖x‖ = r := by
  simp [EuclideanSpace.norm_eq, Fin.sum_univ_three, h, hr]

lemma norm_plus {a : ℝ} (ha : 0 < a) (μ θ φ : ℝ) : ‖Φ a μ θ φ + !₂[0, 0, a]‖ = a * (cosh μ + cos θ) := by
  refine norm_three (mul_nonneg ha.le (by linarith [one_le_cosh μ, neg_one_le_cos θ])) ?_
  --> ⊢ (Φ a μ θ φ + !₂[0, 0, a]).ofLp 0 ^ 2 + (Φ a μ θ φ + !₂[0, 0, a]).ofLp 1 ^ 2 + (Φ a μ θ φ + !₂[0, 0, a]).ofLp 2 ^ 2 = (a * (cosh μ + cos θ)) ^ 2
  simp [Φ, mul_pow, add_sq, sin_sq, cosh_sq]
  --> ⊢ a ^ 2 * sinh μ ^ 2 * (1 - cos θ ^ 2) * cos φ ^ 2 + a ^ 2 * sinh μ ^ 2 * (1 - cos θ ^ 2) * (1 - cos φ ^ 2) + (a ^ 2 * (sinh μ ^ 2 + 1) * cos θ ^ 2 + 2 * (a * cosh μ * cos θ) * a + a ^ 2) = a ^ 2 * (sinh μ ^ 2 + 1 + 2 * cosh μ * cos θ + cos θ ^ 2)
  ring

lemma norm_minus {a : ℝ} (ha : 0 < a) (μ θ φ : ℝ) : ‖Φ a μ θ φ - !₂[0, 0, a]‖ = a * (cosh μ - cos θ) := by
  refine norm_three (mul_nonneg ha.le (by linarith [one_le_cosh μ, cos_le_one θ])) ?_
  --> ⊢ (Φ a μ θ φ - !₂[0, 0, a]).ofLp 0 ^ 2 + (Φ a μ θ φ - !₂[0, 0, a]).ofLp 1 ^ 2 + (Φ a μ θ φ - !₂[0, 0, a]).ofLp 2 ^ 2 = (a * (cosh μ - cos θ)) ^ 2
  simp [Φ, mul_pow, sub_sq, sin_sq, cosh_sq]
  --> ⊢ a ^ 2 * sinh μ ^ 2 * (1 - cos θ ^ 2) * cos φ ^ 2 + a ^ 2 * sinh μ ^ 2 * (1 - cos θ ^ 2) * (1 - cos φ ^ 2) + (a ^ 2 * (sinh μ ^ 2 + 1) * cos θ ^ 2 - 2 * (a * cosh μ * cos θ) * a + a ^ 2) = a ^ 2 * (sinh μ ^ 2 + 1 - 2 * cosh μ * cos θ + cos θ ^ 2)
  ring

lemma harmonic_eq (m : ℕ) (a μ θ φ : ℝ) :
    ((⟨Φ a μ θ φ 0, Φ a μ θ φ 1⟩ : ℂ) ^ m).re = (a * sinh μ * sin θ) ^ m * cos (m * φ) := by
  change ((⟨a * sinh μ * sin θ * cos φ, a * sinh μ * sin θ * sin φ⟩ : ℂ) ^ m).re = _
  --> ⊢ ({ re := a * sinh μ * sin θ * cos φ, im := a * sinh μ * sin θ * sin φ } ^ m).re = …
  generalize a * sinh μ * sin θ = r
  --> r : ℝ  ⊢ ({ re := r * cos φ, im := r * sin φ } ^ m).re = r ^ m * cos (↑m * φ)
  have : (⟨r * cos φ, r * sin φ⟩ : ℂ) ^ m = ⟨r ^ m * cos (m * φ), r ^ m * sin (m * φ)⟩ := by
    induction m with
    --> ⊢ { re := r * cos φ, im := r * sin φ } ^ 0 = { re := r ^ 0 * cos (↑0 * φ), im := r ^ 0 * sin (↑0 * φ) }
    | zero => simp [Complex.ext_iff]
    | succ m ih =>
      --> ih : { re := r * cos φ, im := r * sin φ } ^ m = { re := r ^ m * cos (↑m * φ), im := r ^ m * sin (↑m * φ) }
      --> ⊢ … ^ (m + 1) = { re := r ^ (m + 1) * cos (↑(m + 1) * φ), im := r ^ (m + 1) * sin (↑(m + 1) * φ) }
      rw [pow_succ, ih]
      --> ⊢ { re := r ^ m * cos (↑m * φ), im := r ^ m * sin (↑m * φ) } * … = …
      apply Complex.ext <;> simp [add_mul, cos_add, sin_add] <;> ring
  rw [this]

lemma det_three (L : ℝ × ℝ × ℝ →L[ℝ] ℝ × ℝ × ℝ) : L.det = Matrix.det
    !![(L (1, 0, 0)).1, (L (0, 1, 0)).1, (L (0, 0, 1)).1;
      (L (1, 0, 0)).2.1, (L (0, 1, 0)).2.1, (L (0, 0, 1)).2.1;
      (L (1, 0, 0)).2.2, (L (0, 1, 0)).2.2, (L (0, 0, 1)).2.2] := by
  let e : (ℝ × ℝ × ℝ) ≃ₗ[ℝ] (Fin 3 → ℝ) :=
    { toFun p := ![p.1, p.2.1, p.2.2]
      invFun v := (v 0, v 1, v 2)
      map_add' _ _ := by simp
      map_smul' _ _ := by simp
      left_inv _ := rfl
      right_inv _ := by ext i; fin_cases i <;> rfl }
  rw [ContinuousLinearMap.det, ← LinearMap.det_conj _ e, ← LinearMap.det_toMatrix']
  --> ⊢ (LinearMap.toMatrix' (↑e ∘ₗ ↑L ∘ₗ ↑e.symm)).det = …
  congr 1
  --> ⊢ LinearMap.toMatrix' (↑e ∘ₗ ↑L ∘ₗ ↑e.symm) = …
  ext i j
  --> i j : Fin 3  ⊢ LinearMap.toMatrix' (↑e ∘ₗ ↑L ∘ₗ ↑e.symm) i j = … i j
  fin_cases i <;> fin_cases j <;> rfl

lemma exists_angle {x y r : ℝ} (hr : 0 < r) (h : x ^ 2 + y ^ 2 = r ^ 2) :
    ∃ φ ∈ Ioc (-π) π, r * cos φ = x ∧ r * sin φ = y := by
  have : ‖(⟨x, y⟩ : ℂ)‖ = r := by simp [Complex.norm_eq_sqrt_sq_add_sq, h, hr.le]
  exact ⟨Complex.arg ⟨x, y⟩, Complex.arg_mem_Ioc _, by rw [← this, Complex.norm_mul_cos_arg],
    by rw [← this, Complex.norm_mul_sin_arg]⟩

lemma exists_elliptic {a ρ : ℝ} (ha : 0 < a) (hρ : 0 < ρ) (z : ℝ) :
    ∃ μ > 0, ∃ θ ∈ Ioo 0 π, a * sinh μ * sin θ = ρ ∧ a * cosh μ * cos θ = z := by
  obtain ⟨t, ht, e⟩ : ∃ t > 0, a ^ 2 * t * (t + 1) = z ^ 2 * t + ρ ^ 2 * (t + 1) := by
    set b := a ^ 2 - ρ ^ 2 - z ^ 2 with hb
    have h1 : b < √(b ^ 2 + (2 * a * ρ) ^ 2) := lt_sqrt_of_sq_lt (lt_add_of_pos_right _ (by positivity))
    have h2 := sq_sqrt (show 0 ≤ b ^ 2 + (2 * a * ρ) ^ 2 by positivity)
    --> h2 : √(b ^ 2 + (2 * a * ρ) ^ 2) ^ 2 = b ^ 2 + (2 * a * ρ) ^ 2
    generalize √(b ^ 2 + (2 * a * ρ) ^ 2) = s at *
    --> s : ℝ;  h1 : b < s;  h2 : s ^ 2 = b ^ 2 + (2 * a * ρ) ^ 2
    refine ⟨(s - b) / (2 * a ^ 2), div_pos (by linarith) (by positivity), ?_⟩
    --> ⊢ a ^ 2 * ((s - b) / (2 * a ^ 2)) * ((s - b) / (2 * a ^ 2) + 1) = z ^ 2 * ((s - b) / (2 * a ^ 2)) + ρ ^ 2 * ((s - b) / (2 * a ^ 2) + 1)
    rw [hb] at h2 ⊢
    --> h2 : s ^ 2 = (a ^ 2 - ρ ^ 2 - z ^ 2) ^ 2 + (2 * a * ρ) ^ 2
    --> ⊢ a ^ 2 * ((s - (a ^ 2 - ρ ^ 2 - z ^ 2)) / (2 * a ^ 2)) * ((s - (a ^ 2 - ρ ^ 2 - z ^ 2)) / (2 * a ^ 2) + 1) = z ^ 2 * ((s - (a ^ 2 - ρ ^ 2 - z ^ 2)) / (2 * a ^ 2)) + ρ ^ 2 * ((s - (a ^ 2 - ρ ^ 2 - z ^ 2)) / (2 * a ^ 2) + 1)
    field_simp
    --> ⊢ (s - (a ^ 2 - ρ ^ 2 - z ^ 2)) * (s - (a ^ 2 - ρ ^ 2 - z ^ 2) + a ^ 2 * 2) = 2 * (z ^ 2 * (s - (a ^ 2 - ρ ^ 2 - z ^ 2)) + ρ ^ 2 * (s - (a ^ 2 - ρ ^ 2 - z ^ 2) + a ^ 2 * 2))
    linear_combination h2
  obtain ⟨μ, hμ, rfl⟩ : ∃ μ > 0, sinh μ ^ 2 = t := ⟨arsinh √t, by simpa, by simp [ht.le]⟩
  have hs : 0 < sinh μ := by positivity
  rw [← cosh_sq] at e
  --> e : a ^ 2 * sinh μ ^ 2 * cosh μ ^ 2 = z ^ 2 * sinh μ ^ 2 + ρ ^ 2 * cosh μ ^ 2
  obtain ⟨θ, hθ, h1, h2⟩ := exists_angle (x := z / cosh μ) (y := ρ / sinh μ) ha (by field_simp; /-> ⊢ z ^ 2 * sinh μ ^ 2 + cosh μ ^ 2 * ρ ^ 2 = cosh μ ^ 2 * sinh μ ^ 2 * a ^ 2 -/ linarith)
  --> θ : ℝ;  hθ : θ ∈ Ioc (-π) π;  h1 : a * cos θ = z / cosh μ;  h2 : a * sin θ = ρ / sinh μ
  have hsin : 0 < sin θ := pos_of_mul_pos_right (h2 ▸ div_pos hρ hs) ha.le
  refine ⟨μ, hμ, θ, ⟨?_, hθ.2.lt_of_ne ?_⟩, ?_, ?_⟩
  --> ⊢ 0 < θ
  · by_contra! h
    --> h : θ ≤ 0  ⊢ False
    linarith [sin_nonpos_of_nonpos_of_neg_pi_le h hθ.1.le]
  --> ⊢ θ ≠ π
  · rintro rfl; /-> hθ : π ∈ Ioc (-π) π;  h1 : a * cos π = z / cosh μ;  h2 : a * sin π = ρ / sinh μ;  hsin : 0 < sin π  ⊢ False -/ simp at hsin
  --> ⊢ a * sinh μ * sin θ = ρ
  · field_simp at h2; /-> h2 : a * sin θ * sinh μ = ρ -/ linarith
  --> ⊢ a * cosh μ * cos θ = z
  · field_simp at h1; /-> h1 : a * cos θ * cosh μ = z -/ linarith

lemma integral_spheroidal {a : ℝ} (ha : 0 < a) (F : Space → ℝ) : ∫ x, F x =
    ∫ p : ℝ × ℝ × ℝ in Ioc (-π) π ×ˢ Ioi 0 ×ˢ Ioo 0 π,
      a ^ 3 * (sinh p.2.1 ^ 2 + sin p.2.2 ^ 2) * sinh p.2.1 * sin p.2.2 * F (Φ a p.2.1 p.2.2 p.1) := by
  let e : Space ≃ᵐ ℝ × ℝ × ℝ := (MeasurableEquiv.toLp 2 (Fin 3 → ℝ)).symm.trans
    ((MeasurableEquiv.piFinSuccAbove (fun _ => ℝ) 0).trans
      ((MeasurableEquiv.refl ℝ).prodCongr MeasurableEquiv.finTwoArrow))
  have he : MeasurePreserving e := (EuclideanSpace.volume_preserving_symm_measurableEquiv_toLp _).trans
    ((volume_preserving_piFinSuccAbove (fun _ => ℝ) 0).trans
      ((MeasurePreserving.id volume).prod (volume_preserving_finTwoArrow ℝ)))
  have h1 : ∫ x, F x = ∫ p : ℝ × ℝ × ℝ, F !₂[p.1, p.2.1, p.2.2] := by
    rw [← he.integral_comp']
    --> ⊢ ∫ (x : Space), F x = ∫ (x : Space), F !₂[(e x).1, (e x).2.1, (e x).2.2] ∂volume
    congr 1; ext x; congr 1; ext i; /-> x : Space;  i : Fin 3  ⊢ x.ofLp i = !₂[(e x).1, (e x).2.1, (e x).2.2].ofLp i -/ fin_cases i <;> rfl
  have : (volume : Measure (ℝ × ℝ × ℝ)).IsAddHaarMeasure := Measure.prod.instIsAddHaarMeasure _ _
  set S : Set (ℝ × ℝ × ℝ) := Ioc (-π) π ×ˢ Ioi 0 ×ˢ Ioo 0 π
  --> ⊢ ∫ (x : Space), F x = ∫ (p : ℝ × ℝ × ℝ) in S, …
  have hS : MeasurableSet S := measurableSet_Ioc.prod (measurableSet_Ioi.prod measurableSet_Ioo)
  let f (p : ℝ × ℝ × ℝ) : ℝ × ℝ × ℝ :=
    (a * sinh p.2.1 * sin p.2.2 * cos p.1, a * sinh p.2.1 * sin p.2.2 * sin p.1, a * cosh p.2.1 * cos p.2.2)
  have hd (p : ℝ × ℝ × ℝ) : ∃ L : ℝ × ℝ × ℝ →L[ℝ] ℝ × ℝ × ℝ, HasFDerivAt f L p ∧
      L.det = a ^ 3 * (sinh p.2.1 ^ 2 + sin p.2.2 ^ 2) * sinh p.2.1 * sin p.2.2 := by
    have d1 := hasFDerivAt_fst (𝕜 := ℝ) (p := p)
    --> d1 : HasFDerivAt Prod.fst (ContinuousLinearMap.fst ℝ ℝ (ℝ × ℝ)) p
    have d2 := (hasFDerivAt_snd (𝕜 := ℝ) (p := p)).fst
    --> d2 : HasFDerivAt (fun x => x.2.1) (ContinuousLinearMap.fst ℝ ℝ ℝ ∘SL ContinuousLinearMap.snd ℝ ℝ (ℝ × ℝ)) p
    have d3 := (hasFDerivAt_snd (𝕜 := ℝ) (p := p)).snd
    --> d3 : HasFDerivAt (fun x => x.2.2) (ContinuousLinearMap.snd ℝ ℝ ℝ ∘SL ContinuousLinearMap.snd ℝ ℝ (ℝ × ℝ)) p
    have d4 := (d2.sinh.const_mul a).fun_mul d3.sin
    --> d4 : HasFDerivAt (fun i => a * sinh i.2.1 * sin i.2.2) ((a * sinh p.2.1) • cos p.2.2 • ContinuousLinearMap.snd ℝ ℝ ℝ ∘SL ContinuousLinearMap.snd ℝ ℝ (ℝ × ℝ) + sin p.2.2 • a • cosh p.2.1 • ContinuousLinearMap.fst ℝ ℝ ℝ ∘SL ContinuousLinearMap.snd ℝ ℝ (ℝ × ℝ)) p
    refine ⟨_, (d4.fun_mul d1.cos).prodMk ((d4.fun_mul d1.sin).prodMk ((d2.cosh.const_mul a).fun_mul d3.cos)), ?_⟩
    rw [det_three, Matrix.det_fin_three]
    simp
    have e1 := sin_sq_add_cos_sq p.1
    --> e1 : sin p.1 ^ 2 + cos p.1 ^ 2 = 1  ⊢ (long)
    have e2 := sin_sq_add_cos_sq p.2.2
    --> e2 : sin p.2.2 ^ 2 + cos p.2.2 ^ 2 = 1  ⊢ (long)
    have e3 := cosh_sq p.2.1
    --> e3 : cosh p.2.1 ^ 2 = sinh p.2.1 ^ 2 + 1  ⊢ (long)
    clear * - e1 e2 e3
    grind
  choose L hL using hd
  --> L : ℝ × ℝ × ℝ → ℝ × ℝ × ℝ →L[ℝ] ℝ × ℝ × ℝ
  --> hL : ∀ (p : ℝ × ℝ × ℝ), HasFDerivAt f (L p) p ∧ (L p).det = a ^ 3 * (sinh p.2.1 ^ 2 + sin p.2.2 ^ 2) * sinh p.2.1 * sin p.2.2
  have hinj : InjOn f S := by
    rintro ⟨φ, μ, θ⟩ ⟨h1, h2, h3⟩ ⟨φ', μ', θ'⟩ ⟨h1', h2', h3'⟩ h
    --> φ μ θ : ℝ;  h1 : (φ, μ, θ).1 ∈ Ioc (-π) π;  h2 : (φ, μ, θ).2.1 ∈ Ioi 0;  h3 : (φ, μ, θ).2.2 ∈ Ioo 0 π
    --> φ' μ' θ' : ℝ;  h1' : (φ', μ', θ').1 ∈ Ioc (-π) π;  h2' : (φ', μ', θ').2.1 ∈ Ioi 0
    --> h3' : (φ', μ', θ').2.2 ∈ Ioo 0 π;  h : f (φ, μ, θ) = f (φ', μ', θ')  ⊢ (φ, μ, θ) = (φ', μ', θ')
    have hΦ : Φ a μ θ φ = Φ a μ' θ' φ' := congrArg (fun p : ℝ × ℝ × ℝ => !₂[p.1, p.2.1, p.2.2]) h
    have e1 := norm_plus ha μ θ φ
    --> e1 : ‖Φ a μ θ φ + !₂[0, 0, a]‖ = a * (cosh μ + cos θ)
    have e2 := norm_minus ha μ θ φ
    --> e2 : ‖Φ a μ θ φ - !₂[0, 0, a]‖ = a * (cosh μ - cos θ)
    rw [hΦ, norm_plus ha, mul_right_inj' ha.ne'] at e1
    --> e1 : cosh μ' + cos θ' = cosh μ + cos θ
    rw [hΦ, norm_minus ha, mul_right_inj' ha.ne'] at e2
    --> e2 : cosh μ' - cos θ' = cosh μ - cos θ
    obtain rfl : μ = μ' := cosh_injOn (Ioi_subset_Ici_self h2) (Ioi_subset_Ici_self h2') (by linarith)
    --> ⊢ (φ, μ, θ) = (φ', μ, θ')
    obtain rfl : θ = θ' := injOn_cos (Ioo_subset_Icc_self h3) (Ioo_subset_Icc_self h3') (by linarith)
    --> ⊢ (φ, μ, θ) = (φ', μ, θ)
    have hr : a * sinh μ * sin θ ≠ 0 := (mul_pos (mul_pos ha (sinh_pos_iff.2 h2)) (sin_pos_of_mem_Ioo h3)).ne'
    simp only [f, Prod.mk.injEq, mul_right_inj' hr] at h
    --> h : cos φ = cos φ' ∧ sin φ = sin φ' ∧ True
    have := congrArg Angle.toReal (Angle.cos_sin_inj h.1 h.2.1)
    --> this : (↑φ).toReal = (↑φ').toReal
    rw [Angle.toReal_coe_eq_self_iff_mem_Ioc.2 h1, Angle.toReal_coe_eq_self_iff_mem_Ioc.2 h1'] at this
    --> this : (φ, μ, θ).1 = (φ', μ, θ).1
    exact Prod.ext this rfl
  have hsurj : ∀ᵐ p : ℝ × ℝ × ℝ, p ∈ f '' S := by
    filter_upwards [Measure.quasiMeasurePreserving_fst.ae (Measure.ae_ne volume (0 : ℝ))]
    --> ⊢ ∀ (a : ℝ × ℝ × ℝ), a.1 ≠ 0 → a ∈ f '' S
    rintro ⟨x, y, z⟩ (hx : x ≠ 0)
    --> x y z : ℝ;  hx : x ≠ 0  ⊢ (x, y, z) ∈ f '' S
    have hρ : 0 < √(x ^ 2 + y ^ 2) := by positivity
    obtain ⟨φ, hφ, e1, e2⟩ := exists_angle hρ (sq_sqrt (by positivity)).symm
    --> φ : ℝ;  hφ : φ ∈ Ioc (-π) π;  e1 : √(x ^ 2 + y ^ 2) * cos φ = x;  e2 : √(x ^ 2 + y ^ 2) * sin φ = y
    obtain ⟨μ, hμ, θ, hθ, e3, e4⟩ := exists_elliptic ha hρ z
    --> μ : ℝ;  hμ : μ > 0;  θ : ℝ;  hθ : θ ∈ Ioo 0 π;  e3 : a * sinh μ * sin θ = √(x ^ 2 + y ^ 2)
    --> e4 : a * cosh μ * cos θ = z
    exact ⟨(φ, μ, θ), ⟨hφ, hμ, hθ⟩, by simp only [f, e3, e4, e1, e2]⟩
  rw [h1]
  --> ⊢ ∫ (p : ℝ × ℝ × ℝ), F !₂[p.1, p.2.1, p.2.2] = …
  conv_lhs => rw [← Measure.restrict_eq_self_of_ae_mem hsurj]
  --> ⊢ ∫ (p : ℝ × ℝ × ℝ) in f '' S, F !₂[p.1, p.2.1, p.2.2] = …
  rw [integral_image_eq_integral_abs_det_fderiv_smul volume hS (fun p _ => (hL p).1.hasFDerivWithinAt) hinj]
  --> ⊢ ∫ (x : ℝ × ℝ × ℝ) in S, |(L x).det| • F !₂[(f x).1, (f x).2.1, (f x).2.2] = …
  refine setIntegral_congr_fun hS fun p hp => ?_
  --> p : ℝ × ℝ × ℝ;  hp : p ∈ S  ⊢ |(L p).det| • F !₂[(f p).1, (f p).2.1, (f p).2.2] = …
  have := sinh_pos_iff.2 hp.2.1
  --> this : 0 < sinh p.2.1
  have := sin_pos_of_mem_Ioo hp.2.2
  --> this : 0 < sin p.2.2
  simp only [(hL p).2]
  --> ⊢ |…| • F !₂[(f p).1, (f p).2.1, (f p).2.2] = a ^ 3 * (sinh p.2.1 ^ 2 + sin p.2.2 ^ 2) * sinh p.2.1 * sin p.2.2 * F (Φ a p.2.1 p.2.2 p.1)
  rw [abs_of_pos (by positivity)]
  --> ⊢ (… * sin p.2.2) • F !₂[(f p).1, (f p).2.1, (f p).2.2] = …
  rfl

def part (ψ : Space → ℝ) (k : Fin 3) (x : Space) : ℝ := fderiv ℝ ψ x (EuclideanSpace.single k 1)

lemma hasDeriv_curve {ψ : Space → ℝ} (hψ : Differentiable ℝ ψ) {x y z : ℝ → ℝ} {x' y' z' t : ℝ}
    (hx : HasDerivAt x x' t) (hy : HasDerivAt y y' t) (hz : HasDerivAt z z' t) :
    HasDerivAt (fun t => ψ !₂[x t, y t, z t]) (x' * part ψ 0 !₂[x t, y t, z t] +
      y' * part ψ 1 !₂[x t, y t, z t] + z' * part ψ 2 !₂[x t, y t, z t]) t := …  -- left out, as it's proved elsewhere

def dμ (ψ : Space → ℝ) (a μ θ φ : ℝ) : ℝ := a * cosh μ * sin θ * cos φ * part ψ 0 (Φ a μ θ φ) +
  a * cosh μ * sin θ * sin φ * part ψ 1 (Φ a μ θ φ) + a * sinh μ * cos θ * part ψ 2 (Φ a μ θ φ)
def dθ (ψ : Space → ℝ) (a μ θ φ : ℝ) : ℝ := a * sinh μ * cos θ * cos φ * part ψ 0 (Φ a μ θ φ) +
  a * sinh μ * cos θ * sin φ * part ψ 1 (Φ a μ θ φ) + a * cosh μ * -sin θ * part ψ 2 (Φ a μ θ φ)
def dφ (ψ : Space → ℝ) (a μ θ φ : ℝ) : ℝ :=
  a * (sin φ * part ψ 0 (Φ a μ θ φ) - cos φ * part ψ 1 (Φ a μ θ φ))

lemma hasDeriv_μ {ψ : Space → ℝ} (hψ : Differentiable ℝ ψ) (a μ θ φ : ℝ) :
    HasDerivAt (fun μ => ψ (Φ a μ θ φ)) (dμ ψ a μ θ φ) μ :=
  have h := ((hasDerivAt_sinh μ).const_mul a).mul_const (sin θ)
  hasDeriv_curve hψ (h.mul_const (cos φ)) (h.mul_const (sin φ))
    (((hasDerivAt_cosh μ).const_mul a).mul_const (cos θ))

lemma hasDeriv_θ {ψ : Space → ℝ} (hψ : Differentiable ℝ ψ) (a μ θ φ : ℝ) :
    HasDerivAt (fun θ => ψ (Φ a μ θ φ)) (dθ ψ a μ θ φ) θ :=
  have h := (hasDerivAt_sin θ).const_mul (a * sinh μ)
  hasDeriv_curve hψ (h.mul_const (cos φ)) (h.mul_const (sin φ)) ((hasDerivAt_cos θ).const_mul (a * cosh μ))

lemma dφ_eq {ψ : Space → ℝ} (hψ : Differentiable ℝ ψ) {m a μ θ u : ℝ}
    (hu : ∀ φ, ψ (Φ a μ θ φ) = cos (m * φ) * u) (φ : ℝ) :
    sinh μ * sin θ * dφ ψ a μ θ φ = sin (m * φ) * (m * u) := by
  have h : HasDerivAt (fun φ => ψ (Φ a μ θ φ)) _ φ :=
    hasDeriv_curve hψ ((hasDerivAt_cos φ).const_mul (a * sinh μ * sin θ))
      ((hasDerivAt_sin φ).const_mul (a * sinh μ * sin θ)) (hasDerivAt_const φ (a * cosh μ * cos θ))
  --> h : HasDerivAt (fun φ => ψ (Φ a μ θ φ)) (a * sinh μ * sin θ * -sin φ * part ψ 0 !₂[a * sinh μ * sin θ * cos φ, a * sinh μ * sin θ * sin φ, a * cosh μ * cos θ] + a * sinh μ * sin θ * cos φ * part ψ 1 !₂[a * sinh μ * sin θ * cos φ, a * sinh μ * sin θ * sin φ, a * cosh μ * cos θ] + 0 * part ψ 2 !₂[a * sinh μ * sin θ * cos φ, a * sinh μ * sin θ * sin φ, a * cosh μ * cos θ]) φ
  rw [funext hu] at h
  --> h : HasDerivAt (fun x => cos (m * x) * u) … φ
  have := h.unique (((hasDerivAt_id' φ).const_mul m).cos.mul_const u)
  --> this : a * sinh μ * sin θ * -sin φ * part ψ 0 !₂[a * sinh μ * sin θ * cos φ, a * sinh μ * sin θ * sin φ, a * cosh μ * cos θ] + a * sinh μ * sin θ * cos φ * part ψ 1 !₂[a * sinh μ * sin θ * cos φ, a * sinh μ * sin θ * sin φ, a * cosh μ * cos θ] + 0 * part ψ 2 !₂[a * sinh μ * sin θ * cos φ, a * sinh μ * sin θ * sin φ, a * cosh μ * cos θ] = -sin (m * φ) * (m * 1) * u
  simp only [dφ, Φ]
  --> ⊢ sinh μ * sin θ * (a * (sin φ * part ψ 0 !₂[a * sinh μ * sin θ * cos φ, a * sinh μ * sin θ * sin φ, a * cosh μ * cos θ] - cos φ * part ψ 1 !₂[a * sinh μ * sin θ * cos φ, a * sinh μ * sin θ * sin φ, a * cosh μ * cos θ])) = sin (m * φ) * (m * u)
  linear_combination -this

lemma gradSq_eq (ψ : Space → ℝ) (a μ θ φ : ℝ) : a ^ 2 * (sinh μ ^ 2 + sin θ ^ 2) * gradSq ψ (Φ a μ θ φ) =
    dμ ψ a μ θ φ ^ 2 + dθ ψ a μ θ φ ^ 2 + (sinh μ ^ 2 + sin θ ^ 2) * dφ ψ a μ θ φ ^ 2 := by
  rw [show gradSq ψ (Φ a μ θ φ) = ∑ k, part ψ k (Φ a μ θ φ) ^ 2 from rfl, Fin.sum_univ_three, dμ, dθ, dφ]
  generalize part ψ 0 (Φ a μ θ φ) = A
  --> A : ℝ  ⊢ (long)
  generalize part ψ 1 (Φ a μ θ φ) = B
  --> B : ℝ
  --> ⊢ a ^ 2 * (sinh μ ^ 2 + sin θ ^ 2) * (A ^ 2 + B ^ 2 + part ψ 2 (Φ a μ θ φ) ^ 2) = (a * cosh μ * sin θ * cos φ * A + a * cosh μ * sin θ * sin φ * B + a * sinh μ * cos θ * part ψ 2 (Φ a μ θ φ)) ^ 2 + (a * sinh μ * cos θ * cos φ * A + a * sinh μ * cos θ * sin φ * B + a * cosh μ * -sin θ * part ψ 2 (Φ a μ θ φ)) ^ 2 + (sinh μ ^ 2 + sin θ ^ 2) * (a * (sin φ * A - cos φ * B)) ^ 2
  generalize part ψ 2 (Φ a μ θ φ) = C
  --> C : ℝ
  --> ⊢ a ^ 2 * (sinh μ ^ 2 + sin θ ^ 2) * (A ^ 2 + B ^ 2 + C ^ 2) = (… + a * sinh μ * cos θ * C) ^ 2 + (… + a * cosh μ * -sin θ * C) ^ 2 + …
  ring_nf
  simp only [cosh_sq, cos_sq']
  ring

lemma potential_eq {R : ℝ} (hR : 0 < R) (q : ℝ) {μ : ℝ} (hμ : 0 < μ) (θ φ : ℝ) :
    (R / 2) ^ 2 * (sinh μ ^ 2 + sin θ ^ 2) * potential q R (Φ (R / 2) μ θ φ) = -(q * R) * cos θ := by
  have h := one_lt_cosh.2 hμ.ne'
  --> h : 1 < cosh μ
  have h1 : 0 < cosh μ + cos θ := by linarith [neg_one_le_cos θ]
  have h2 : 0 < cosh μ - cos θ := by linarith [cos_le_one θ]
  rw [potential, norm_plus (half_pos hR), norm_minus (half_pos hR), sinh_sq, sin_sq]
  --> ⊢ (R / 2) ^ 2 * (cosh μ ^ 2 - 1 + (1 - cos θ ^ 2)) * (q / (R / 2 * (cosh μ + cos θ)) - q / (R / 2 * (cosh μ - cos θ))) = -(q * R) * cos θ
  field_simp
  --> ⊢ (cosh μ ^ 2 - 1 + (1 - cos θ ^ 2)) * q * (cosh μ - cos θ - (cosh μ + cos θ)) = -(2 * cos θ * q * (cosh μ + cos θ) * (cosh μ - cos θ))
  ring

/-- Lebesgue measure on `0 < μ ≤ M`, `0 < θ ≤ π`. -/
abbrev box (M : ℝ) : Measure (ℝ × ℝ) := (volume.restrict (Ioc 0 M)).prod (volume.restrict (Ioc 0 π))

lemma integrable_box {f : ℝ × ℝ → ℝ} (hf : Continuous f) (M : ℝ) : Integrable f (box M) := by
  rw [box, Measure.prod_restrict]
  --> ⊢ Integrable f ((volume.prod volume).restrict (Ioc 0 M ×ˢ Ioc 0 π))
  exact (hf.continuousOn.integrableOn_compact (isCompact_Icc.prod isCompact_Icc)).mono_set
    (prod_mono Ioc_subset_Icc_self Ioc_subset_Icc_self)

lemma energy_eq {m : ℕ} {ψ : Space → ℝ} (hψ : Differentiable ℝ ψ) (q : ℝ) {R M : ℝ} (hR : 0 < R)
    {U Uμ Uθ W : ℝ → ℝ → ℝ}
    (hU : ∀ μ > 0, ∀ θ φ, ψ (Φ (R / 2) μ θ φ) = cos (m * φ) * U μ θ)
    (hμ : ∀ μ θ, HasDerivAt (U · θ) (Uμ μ θ) μ) (hθ : ∀ μ θ, HasDerivAt (U μ ·) (Uθ μ θ) θ)
    (hW : ∀ μ > 0, ∀ θ, m * U μ θ = sinh μ * sin θ * W μ θ)
    (hM : ∀ μ > M, ∀ θ φ, Φ (R / 2) μ θ φ ∉ tsupport ψ)
    (c1 : Continuous fun p : ℝ × ℝ => U p.1 p.2) (c2 : Continuous fun p : ℝ × ℝ => Uμ p.1 p.2)
    (c3 : Continuous fun p : ℝ × ℝ => Uθ p.1 p.2) (c4 : Continuous fun p : ℝ × ℝ => W p.1 p.2) :
    ∃ c > 0, ∫ x, (gradSq ψ x / 2 + potential q R x * ψ x ^ 2) = c * ∫ p, sinh p.1 * sin p.2 *
      (4 * (Uμ p.1 p.2 ^ 2 + Uθ p.1 p.2 ^ 2 + (sinh p.1 ^ 2 + sin p.2 ^ 2) * W p.1 p.2 ^ 2) -
        8 * (q * R) * cos p.2 * U p.1 p.2 ^ 2) ∂box M := by
  let A (p : ℝ × ℝ) := sinh p.1 * sin p.2 *
    (4 * (Uμ p.1 p.2 ^ 2 + Uθ p.1 p.2 ^ 2 + (sinh p.1 ^ 2 + sin p.2 ^ 2) * W p.1 p.2 ^ 2) -
      8 * (q * R) * cos p.2 * U p.1 p.2 ^ 2)
  let B (p : ℝ × ℝ) := R / 4 * (sinh p.1 ^ 2 + sin p.2 ^ 2) * W p.1 p.2 * U p.1 p.2
  have hπ : -π < π := by linarith [pi_pos]
  refine ⟨∫ φ in Ioc (-π) π, R / 16 * cos (m * φ) ^ 2, ?_, ?_⟩
  --> ⊢ ∫ (φ : ℝ) in Ioc (-π) π, R / 16 * cos (↑m * φ) ^ 2 > 0
  · rw [← intervalIntegral.integral_of_le hπ.le]
    --> ⊢ ∫ (x : ℝ) in -π..π, R / 16 * cos (↑m * x) ^ 2 > 0
    exact intervalIntegral.integral_pos hπ (by fun_prop) (fun _ _ => by positivity) ⟨0, by simp [pi_pos.le, hR]⟩
  --> ⊢ … = (∫ (φ : ℝ) in Ioc (-π) π, R / 16 * cos (↑m * φ) ^ 2) * …
  have hz : ∫ φ in Ioc (-π) π, m * (sin (m * φ) ^ 2 - cos (m * φ) ^ 2) = 0 := by
    rw [← intervalIntegral.integral_of_le hπ.le, intervalIntegral.integral_eq_sub_of_hasDerivAt
      (f := fun φ => -(sin (m * φ) * cos (m * φ))) _ (Continuous.intervalIntegrable (by fun_prop) _ _)]
    --> ⊢ -(sin (↑m * π) * cos (↑m * π)) - -(sin (↑m * -π) * cos (↑m * -π)) = 0
    · simp
    --> ⊢ ∀ x ∈ uIcc (-π) π, HasDerivAt (fun φ => -(sin (↑m * φ) * cos (↑m * φ))) (↑m * (sin (↑m * x) ^ 2 - cos (↑m * x) ^ 2)) x
    · intro φ _
      --> φ : ℝ;  a✝ : φ ∈ uIcc (-π) π
      --> ⊢ HasDerivAt (fun φ => -(sin (↑m * φ) * cos (↑m * φ))) (↑m * (sin (↑m * φ) ^ 2 - cos (↑m * φ) ^ 2)) φ
      have h := (hasDerivAt_id' φ).const_mul (m : ℝ)
      --> h : HasDerivAt (fun y => ↑m * y) (↑m * 1) φ
      exact (h.sin.fun_mul h.cos).fun_neg.congr_deriv (by ring)
  rw [integral_spheroidal (half_pos hR), setIntegral_eq_of_subset_of_forall_sdiff_eq_zero
    (s := Ioc (-π) π ×ˢ Ioc 0 M ×ˢ Ioo 0 π) (measurableSet_Ioc.prod (measurableSet_Ioi.prod measurableSet_Ioo))
    (prod_mono le_rfl (prod_mono Ioc_subset_Ioi_self le_rfl)),
    setIntegral_congr_fun (measurableSet_Ioc.prod (measurableSet_Ioc.prod measurableSet_Ioo))
    (g := fun p : ℝ × ℝ × ℝ => R / 16 * cos (m * p.1) ^ 2 * A p.2 + m * (sin (m * p.1) ^ 2 - cos (m * p.1) ^ 2) * B p.2)]
  --> ⊢ ∫ (x : ℝ × ℝ × ℝ) in Ioc (-π) π ×ˢ Ioc 0 M ×ˢ Ioo 0 π, R / 16 * cos (↑m * x.1) ^ 2 * A x.2 + ↑m * (sin (↑m * x.1) ^ 2 - cos (↑m * x.1) ^ 2) * B x.2 ∂volume = …
  · rw [Measure.volume_eq_prod, ← Measure.prod_restrict, Measure.volume_eq_prod, ← Measure.prod_restrict,
      restrict_Ioo_eq_restrict_Ioc, integral_add, integral_prod_mul (fun φ => R / 16 * cos (m * φ) ^ 2) A,
      integral_prod_mul (fun φ => m * (sin (m * φ) ^ 2 - cos (m * φ) ^ 2)) B, hz, zero_mul, add_zero]
    --> ⊢ Integrable (fun x => R / 16 * cos (↑m * x.1) ^ 2 * A x.2) ((volume.restrict (Ioc (-π) π)).prod ((volume.restrict (Ioc 0 M)).prod (volume.restrict (Ioc 0 π))))
    · exact Integrable.mul_prod (f := fun φ => R / 16 * cos (m * φ) ^ 2)
        (Continuous.integrableOn_Ioc (by fun_prop)) (integrable_box (f := A) (by fun_prop) M)
    --> ⊢ Integrable (fun x => …) ((volume.restrict (Ioc (-π) π)).prod ((volume.restrict (Ioc 0 M)).prod (volume.restrict (Ioc 0 π))))
    · exact Integrable.mul_prod (f := fun φ => m * (sin (m * φ) ^ 2 - cos (m * φ) ^ 2))
        (Continuous.integrableOn_Ioc (by fun_prop)) (integrable_box (f := B) (by fun_prop) M)
  --> ⊢ EqOn (fun x => (R / 2) ^ 3 * (sinh x.2.1 ^ 2 + sin x.2.2 ^ 2) * sinh x.2.1 * sin x.2.2 * (gradSq ψ (Φ (R / 2) x.2.1 x.2.2 x.1) / 2 + potential q R (Φ (R / 2) x.2.1 x.2.2 x.1) * ψ (Φ (R / 2) x.2.1 x.2.2 x.1) ^ 2)) (fun p => R / 16 * cos (↑m * p.1) ^ 2 * A p.2 + ↑m * (sin (↑m * p.1) ^ 2 - cos (↑m * p.1) ^ 2) * B p.2) (Ioc (-π) π ×ˢ Ioc 0 M ×ˢ Ioo 0 π)
  · rintro ⟨φ, μ, θ⟩ ⟨-, ⟨h1, -⟩, h2⟩
    --> φ μ θ : ℝ;  h2 : (φ, μ, θ).2.2 ∈ Ioo 0 π;  h1 : 0 < (φ, μ, θ).2.1  ⊢ … (φ, μ, θ) = … (φ, μ, θ)
    dsimp only [A, B] at h1 h2 ⊢
    --> h2 : θ ∈ Ioo 0 π;  h1 : 0 < μ
    --> ⊢ (R / 2) ^ 3 * (sinh μ ^ 2 + sin θ ^ 2) * sinh μ * sin θ * (gradSq ψ (Φ (R / 2) μ θ φ) / 2 + potential q R (Φ (R / 2) μ θ φ) * ψ (Φ (R / 2) μ θ φ) ^ 2) = R / 16 * cos (↑m * φ) ^ 2 * (sinh μ * sin θ * (4 * (Uμ μ θ ^ 2 + Uθ μ θ ^ 2 + (sinh μ ^ 2 + sin θ ^ 2) * W μ θ ^ 2) - 8 * (q * R) * cos θ * U μ θ ^ 2)) + ↑m * (sin (↑m * φ) ^ 2 - cos (↑m * φ) ^ 2) * (R / 4 * (sinh μ ^ 2 + sin θ ^ 2) * W μ θ * U μ θ)
    have e1 := (hasDeriv_μ hψ (R / 2) μ θ φ).unique (((hμ μ θ).const_mul (cos (m * φ))).congr_of_eventuallyEq
      ((lt_mem_nhds h1).mono fun μ h => hU μ h θ φ))
    --> e1 : dμ ψ (R / 2) μ θ φ = cos (↑m * φ) * Uμ μ θ
    have e2 := (hasDeriv_θ hψ (R / 2) μ θ φ).unique (((hθ μ θ).const_mul (cos (m * φ))).congr_of_eventuallyEq
      (.of_forall fun θ => hU μ h1 θ φ))
    --> e2 : dθ ψ (R / 2) μ θ φ = cos (↑m * φ) * Uθ μ θ
    have e3 : dφ ψ (R / 2) μ θ φ = sin (m * φ) * W μ θ := by
      apply mul_left_cancel₀ (mul_pos (sinh_pos_iff.2 h1) (sin_pos_of_mem_Ioo h2)).ne'
      --> ⊢ sinh μ * sin θ * dφ ψ (R / 2) μ θ φ = sinh μ * sin θ * (sin (↑m * φ) * W μ θ)
      rw [dφ_eq hψ (hU μ h1 θ), hW μ h1]; /-> ⊢ sin (↑m * φ) * (sinh μ * sin θ * W μ θ) = sinh μ * sin θ * (sin (↑m * φ) * W μ θ) -/ ring
    have e4 := gradSq_eq ψ (R / 2) μ θ φ
    --> e4 : (R / 2) ^ 2 * (sinh μ ^ 2 + sin θ ^ 2) * gradSq ψ (Φ (R / 2) μ θ φ) = dμ ψ (R / 2) μ θ φ ^ 2 + dθ ψ (R / 2) μ θ φ ^ 2 + (sinh μ ^ 2 + sin θ ^ 2) * dφ ψ (R / 2) μ θ φ ^ 2
    rw [e1, e2, e3] at e4
    --> e4 : … = (cos (↑m * φ) * Uμ μ θ) ^ 2 + (cos (↑m * φ) * Uθ μ θ) ^ 2 + (sinh μ ^ 2 + sin θ ^ 2) * (sin (↑m * φ) * W μ θ) ^ 2
    rw [hU μ h1]
    --> ⊢ … * (gradSq ψ (Φ (R / 2) μ θ φ) / 2 + potential q R (Φ (R / 2) μ θ φ) * (cos (↑m * φ) * U μ θ) ^ 2) = …
    linear_combination R / 4 * sinh μ * sin θ * e4 +
      R / 2 * sinh μ * sin θ * (cos (m * φ) * U μ θ) ^ 2 * potential_eq hR q h1 θ φ -
      (sin (m * φ) ^ 2 - cos (m * φ) ^ 2) * (R / 4 * (sinh μ ^ 2 + sin θ ^ 2) * W μ θ) * hW μ h1 θ
  --> ⊢ ∀ x ∈ Ioc (-π) π ×ˢ Ioi 0 ×ˢ Ioo 0 π \ Ioc (-π) π ×ˢ Ioc 0 M ×ˢ Ioo 0 π, (R / 2) ^ 3 * (sinh x.2.1 ^ 2 + sin x.2.2 ^ 2) * sinh x.2.1 * sin x.2.2 * (gradSq ψ (Φ (R / 2) x.2.1 x.2.2 x.1) / 2 + potential q R (Φ (R / 2) x.2.1 x.2.2 x.1) * ψ (Φ (R / 2) x.2.1 x.2.2 x.1) ^ 2) = 0
  · rintro ⟨φ, μ, θ⟩ ⟨⟨h1, h2, h3⟩, h4⟩
    --> φ μ θ : ℝ;  h4 : (φ, μ, θ) ∉ Ioc (-π) π ×ˢ Ioc 0 M ×ˢ Ioo 0 π;  h1 : (φ, μ, θ).1 ∈ Ioc (-π) π
    --> h2 : (φ, μ, θ).2.1 ∈ Ioi 0;  h3 : (φ, μ, θ).2.2 ∈ Ioo 0 π
    --> ⊢ (R / 2) ^ 3 * (sinh (φ, μ, θ).2.1 ^ 2 + sin (φ, μ, θ).2.2 ^ 2) * sinh (φ, μ, θ).2.1 * sin (φ, μ, θ).2.2 * (gradSq ψ (Φ (R / 2) (φ, μ, θ).2.1 (φ, μ, θ).2.2 (φ, μ, θ).1) / 2 + potential q R (Φ (R / 2) (φ, μ, θ).2.1 (φ, μ, θ).2.2 (φ, μ, θ).1) * ψ (Φ (R / 2) (φ, μ, θ).2.1 (φ, μ, θ).2.2 (φ, μ, θ).1) ^ 2) = 0
    have := hM μ (not_le.1 fun h => h4 ⟨h1, ⟨h2, h⟩, h3⟩) θ φ
    --> this : Φ (R / 2) μ θ φ ∉ tsupport ψ
    simp [gradSq, fderiv_of_notMem_tsupport ℝ this, image_eq_zero_of_notMem_tsupport this]

end Dipole
end

/-! ## The two bounds, from the continued fraction -/

noncomputable section
namespace Dipole
open Real Set

def State (m : ℕ) (ψ : Space → ℝ) : Prop :=
  ContDiff ℝ (⊤ : ℕ∞) ψ ∧ HasCompactSupport ψ ∧
    ∃ f : ℝ → ℝ → ℝ, ∀ x, ψ x = ((⟨x 0, x 1⟩ : ℂ) ^ m).re * f ‖x‖ (x 2)

lemma far_out {ψ : Space → ℝ} (h : HasCompactSupport ψ) {a : ℝ} (ha : 0 < a) (M₀ : ℝ) :
    ∃ M ≥ M₀, ∀ μ ≥ M, ∀ θ φ, Φ a μ θ φ ∉ tsupport ψ := by
  obtain ⟨C, hC⟩ := h.isCompact.bddAbove_image (f := fun x => ‖x + !₂[0, 0, a]‖ / a) (by fun_prop)
  --> C : ℝ;  hC : C ∈ upperBounds ((fun x => ‖x + !₂[0, 0, a]‖ / a) '' tsupport ψ)
  refine ⟨max M₀ (max 0 (C + 1)), le_max_left _ _, fun μ hμ θ φ hx => ?_⟩
  --> μ : ℝ;  hμ : μ ≥ max M₀ (max 0 (C + 1));  θ φ : ℝ;  hx : Φ a μ θ φ ∈ tsupport ψ  ⊢ False
  have := hC (mem_image_of_mem _ hx)
  --> this : ‖Φ a μ θ φ + !₂[0, 0, a]‖ / a ≤ C
  simp only [ge_iff_le, max_le_iff] at hμ
  --> hμ : M₀ ≤ μ ∧ 0 ≤ μ ∧ C + 1 ≤ μ
  rw [norm_plus ha, mul_div_cancel_left₀ _ ha.ne'] at this
  --> this : cosh μ + cos θ ≤ C
  linarith [neg_one_le_cos θ, sinh_lt_cosh μ, self_le_sinh_iff.2 hμ.2.1]

theorem energy_nonneg {m : ℕ} {q R : ℝ} (hq : 0 < q) (hR : 0 < R) (hQ : ∀ p, 0 ≤ Q m (8 * (q * R)) p)
    {ψ : Space → ℝ} (h : State m ψ) : 0 ≤ ∫ x, (gradSq ψ x / 2 + potential q R x * ψ x ^ 2) := by
  obtain ⟨hs, hc, f, hf⟩ := h
  --> hs : ContDiff ℝ (↑⊤) ψ;  hc : HasCompactSupport ψ;  f : ℝ → ℝ → ℝ
  --> hf : ∀ (x : Space), ψ x = ({ re := x.ofLp 0, im := x.ofLp 1 } ^ m).re * f ‖x‖ (x.ofLp 2)
  have hψ := hs.differentiable (by simp)
  --> hψ : Differentiable ℝ ψ
  obtain ⟨M, hM0, hM⟩ := far_out hc (half_pos hR) 0
  --> M : ℝ;  hM0 : M ≥ 0;  hM : ∀ μ ≥ M, ∀ (θ φ : ℝ), Φ (R / 2) μ θ φ ∉ tsupport ψ
  have hU (μ θ φ : ℝ) : ψ (Φ (R / 2) μ θ φ) = cos (m * φ) * ψ (Φ (R / 2) μ θ 0) := by
    have : ‖Φ (R / 2) μ θ φ‖ = ‖Φ (R / 2) μ θ 0‖ := by
      refine norm_three (norm_nonneg _) ?_
      --> ⊢ (Φ (R / 2) μ θ φ).ofLp 0 ^ 2 + (Φ (R / 2) μ θ φ).ofLp 1 ^ 2 + (Φ (R / 2) μ θ φ).ofLp 2 ^ 2 = ‖Φ (R / 2) μ θ 0‖ ^ 2
      rw [EuclideanSpace.real_norm_sq_eq, Fin.sum_univ_three]
      --> ⊢ … = (Φ (R / 2) μ θ 0).ofLp 0 ^ 2 + (Φ (R / 2) μ θ 0).ofLp 1 ^ 2 + (Φ (R / 2) μ θ 0).ofLp 2 ^ 2
      simp [Φ, mul_pow, sin_sq]
      --> ⊢ (R / 2) ^ 2 * sinh μ ^ 2 * (1 - cos θ ^ 2) * cos φ ^ 2 + (R / 2) ^ 2 * sinh μ ^ 2 * (1 - cos θ ^ 2) * (1 - cos φ ^ 2) = (R / 2) ^ 2 * sinh μ ^ 2 * (1 - cos θ ^ 2)
      ring
    rw [hf, hf (Φ _ _ _ 0), harmonic_eq, harmonic_eq, this, show Φ (R / 2) μ θ φ 2 = Φ (R / 2) μ θ 0 2 from rfl]
    --> ⊢ (R / 2 * sinh μ * sin θ) ^ m * cos (↑m * φ) * f ‖Φ (R / 2) μ θ 0‖ ((Φ (R / 2) μ θ 0).ofLp 2) = cos (↑m * φ) * ((R / 2 * sinh μ * sin θ) ^ m * cos (↑m * 0) * f ‖Φ (R / 2) μ θ 0‖ ((Φ (R / 2) μ θ 0).ofLp 2))
    simp only [mul_zero, cos_zero]
    --> ⊢ … = cos (↑m * φ) * ((R / 2 * sinh μ * sin θ) ^ m * 1 * …)
    ring
  have cp (k) : Continuous (part ψ k) := (hs.continuous_fderiv (by simp)).clm_apply continuous_const
  have cψ := hs.continuous
  --> cψ : Continuous ψ
  have cΦ (φ : ℝ) : Continuous fun p : ℝ × ℝ => Φ (R / 2) p.1 p.2 φ := by unfold Φ; /-> ⊢ Continuous fun p => !₂[R / 2 * sinh p.1 * sin p.2 * cos φ, R / 2 * sinh p.1 * sin p.2 * sin φ, R / 2 * cosh p.1 * cos p.2] -/ fun_prop
  have cq (k) (φ : ℝ) : Continuous fun p : ℝ × ℝ => part ψ k (Φ (R / 2) p.1 p.2 φ) := (cp k).comp (cΦ φ)
  obtain ⟨U, Uμ, Uθ, W, hU, hμ, hθ, hW, h0, c1, c2, c3, c4⟩ : ∃ U Uμ Uθ W : ℝ × ℝ → ℝ,
      (∀ μ > 0, ∀ θ φ, ψ (Φ (R / 2) μ θ φ) = cos (m * φ) * U (μ, θ)) ∧
      (∀ μ θ, HasDerivAt (fun μ => U (μ, θ)) (Uμ (μ, θ)) μ) ∧
      (∀ μ θ, HasDerivAt (fun θ => U (μ, θ)) (Uθ (μ, θ)) θ) ∧
      (∀ μ > 0, ∀ θ, m * U (μ, θ) = sinh μ * sin θ * W (μ, θ)) ∧ (∀ θ, U (M, θ) = 0) ∧
      Continuous U ∧ Continuous Uμ ∧ Continuous Uθ ∧ Continuous W := by
    refine ⟨fun p => ψ (Φ (R / 2) p.1 p.2 0), fun p => dμ ψ (R / 2) p.1 p.2 0, fun p => dθ ψ (R / 2) p.1 p.2 0,
      fun p => dφ ψ (R / 2) p.1 p.2 (π / 2 / m), fun μ _ => hU μ, fun μ θ => hasDeriv_μ hψ _ μ θ 0,
      fun μ θ => hasDeriv_θ hψ _ μ θ 0, fun μ _ θ => ?_,
      fun θ => image_eq_zero_of_notMem_tsupport (hM M le_rfl θ 0), cψ.comp (cΦ 0), ?_, ?_, ?_⟩
    --> μ : ℝ;  x✝ : μ > 0;  θ : ℝ
    --> ⊢ ↑m * (fun p => ψ (Φ (R / 2) p.1 p.2 0)) (μ, θ) = sinh μ * sin θ * (fun p => dφ ψ (R / 2) p.1 p.2 (π / 2 / ↑m)) (μ, θ)
    · dsimp only
      --> ⊢ ↑m * ψ (Φ (R / 2) μ θ 0) = sinh μ * sin θ * dφ ψ (R / 2) μ θ (π / 2 / ↑m)
      rw [dφ_eq hψ (hU μ θ)]
      --> ⊢ ↑m * ψ (Φ (R / 2) μ θ 0) = sin (↑m * (π / 2 / ↑m)) * (↑m * ψ (Φ (R / 2) μ θ 0))
      rcases eq_or_ne (m : ℝ) 0 with h | h
      --> h : ↑m = 0
      · simp [h]
      --> h : ↑m ≠ 0
      · rw [mul_div_cancel₀ _ h, sin_pi_div_two, one_mul]
    --> ⊢ Continuous fun p => dμ ψ (R / 2) p.1 p.2 0
    · exact ((Continuous.mul (by fun_prop) (cq _ _)).add (.mul (by fun_prop) (cq _ _))).add (.mul (by fun_prop) (cq _ _))
    --> ⊢ Continuous fun p => dθ ψ (R / 2) p.1 p.2 0
    · exact ((Continuous.mul (by fun_prop) (cq _ _)).add (.mul (by fun_prop) (cq _ _))).add (.mul (by fun_prop) (cq _ _))
    --> ⊢ Continuous fun p => dφ ψ (R / 2) p.1 p.2 (π / 2 / ↑m)
    · exact continuous_const.mul ((continuous_const.mul (cq _ _)).sub (continuous_const.mul (cq _ _)))
  obtain ⟨c, hc, e⟩ := energy_eq hψ q hR hU hμ hθ hW (fun μ h => hM μ (le_of_lt h)) c1 c2 c3 c4
  --> c : ℝ;  hc : c > 0
  --> e : ∫ (x : Space), gradSq ψ x / 2 + potential q R x * ψ x ^ 2 = c * ∫ (p : ℝ × ℝ), sinh p.1 * sin p.2 * (4 * (Uμ (p.1, p.2) ^ 2 + Uθ (p.1, p.2) ^ 2 + (sinh p.1 ^ 2 + sin p.2 ^ 2) * W (p.1, p.2) ^ 2) - 8 * (q * R) * cos p.2 * U (p.1, p.2) ^ 2) ∂box M
  rw [e]
  --> ⊢ 0 ≤ c * ∫ (p : ℝ × ℝ), sinh p.1 * sin p.2 * (4 * (Uμ (p.1, p.2) ^ 2 + Uθ (p.1, p.2) ^ 2 + (sinh p.1 ^ 2 + sin p.2 ^ 2) * W (p.1, p.2) ^ 2) - 8 * (q * R) * cos p.2 * U (p.1, p.2) ^ 2) ∂box M
  refine mul_nonneg hc.le ?_
  --> ⊢ 0 ≤ ∫ (p : ℝ × ℝ), sinh p.1 * sin p.2 * (4 * (Uμ (p.1, p.2) ^ 2 + Uθ (p.1, p.2) ^ 2 + (sinh p.1 ^ 2 + sin p.2 ^ 2) * W (p.1, p.2) ^ 2) - 8 * (q * R) * cos p.2 * U (p.1, p.2) ^ 2) ∂box M
  let A (p : ℝ × ℝ) := sin p.2 * (sinh p.1 * (4 * Uμ p ^ 2 - U p ^ 2))
  let B (p : ℝ × ℝ) := sinh p.1 *
    (sin p.2 * (4 * (Uθ p ^ 2 + (sinh p.1 * W p) ^ 2) + (1 - 8 * (q * R) * cos p.2) * U p ^ 2))
  let C (p : ℝ × ℝ) := sinh p.1 * sin p.2 * (2 * sin p.2 * W p) ^ 2
  have iA := integrable_box (f := A) (by fun_prop) M
  --> iA : Integrable A (box M)
  have iB := integrable_box (f := B) (by fun_prop) M
  --> iB : Integrable B (box M)
  have iC := integrable_box (f := C) (by fun_prop) M
  --> iC : Integrable C (box M)
  have hA : 0 ≤ ∫ p, A p ∂box M := by
    rw [integral_prod_symm _ iA]
    --> ⊢ 0 ≤ ∫ (y : ℝ) in Ioc 0 π, ∫ (x : ℝ) in Ioc 0 M, A (x, y) ∂volume
    refine setIntegral_nonneg measurableSet_Ioc fun θ h => ?_
    --> θ : ℝ;  h : θ ∈ Ioc 0 π  ⊢ 0 ≤ ∫ (x : ℝ) in Ioc 0 M, A (x, θ)
    dsimp only [A]
    --> ⊢ 0 ≤ ∫ (x : ℝ) in Ioc 0 M, sin θ * (sinh x * (4 * Uμ (x, θ) ^ 2 - U (x, θ) ^ 2))
    rw [integral_const_mul, ← intervalIntegral.integral_of_le hM0]
    --> ⊢ 0 ≤ sin θ * ∫ (x : ℝ) in 0..M, sinh x * (4 * Uμ (x, θ) ^ 2 - U (x, θ) ^ 2)
    exact mul_nonneg (sin_nonneg_of_nonneg_of_le_pi h.1.le h.2) (hardy hM0 (hμ · θ) (by fun_prop) (h0 θ))
  have hB : 0 ≤ ∫ p, B p ∂box M := by
    rw [integral_prod _ iB]
    --> ⊢ 0 ≤ ∫ (x : ℝ) in Ioc 0 M, ∫ (y : ℝ) in Ioc 0 π, B (x, y) ∂volume
    refine setIntegral_nonneg measurableSet_Ioc fun μ h => ?_
    --> μ : ℝ;  h : μ ∈ Ioc 0 M  ⊢ 0 ≤ ∫ (y : ℝ) in Ioc 0 π, B (μ, y) ∂volume
    dsimp only [B]
    --> ⊢ 0 ≤ ∫ (y : ℝ) in Ioc 0 π, sinh μ * (sin y * (4 * (Uθ (μ, y) ^ 2 + (sinh μ * W (μ, y)) ^ 2) + (1 - 8 * (q * R) * cos y) * U (μ, y) ^ 2)) ∂volume
    rw [integral_const_mul, ← intervalIntegral.integral_of_le pi_pos.le]
    --> ⊢ 0 ≤ sinh μ * ∫ (x : ℝ) in 0..π, sin x * (4 * (Uθ (μ, x) ^ 2 + (sinh μ * W (μ, x)) ^ 2) + (1 - 8 * (q * R) * cos x) * U (μ, x) ^ 2)
    exact mul_nonneg (sinh_pos_iff.2 h.1).le (angular_lower hQ (by positivity) (hθ μ) (by fun_prop)
      (by fun_prop) fun θ => by rw [hW μ h.1]; /-> θ : ℝ  ⊢ sinh μ * sin θ * W (μ, θ) = sin θ * (sinh μ * W (μ, θ)) -/ ring)
  have hC : 0 ≤ ∫ p, C p ∂box M := by
    rw [integral_prod _ iC]
    --> ⊢ 0 ≤ ∫ (x : ℝ) in Ioc 0 M, ∫ (y : ℝ) in Ioc 0 π, C (x, y) ∂volume
    exact setIntegral_nonneg measurableSet_Ioc fun μ h => setIntegral_nonneg measurableSet_Ioc fun θ h' =>
      mul_nonneg (mul_nonneg (sinh_pos_iff.2 h.1).le (sin_nonneg_of_nonneg_of_le_pi h'.1.le h'.2)) (sq_nonneg _)
  refine (add_nonneg (add_nonneg hA hB) hC).trans_eq ?_
  --> ⊢ ∫ (p : ℝ × ℝ), A p ∂box M + ∫ (p : ℝ × ℝ), B p ∂box M + ∫ (p : ℝ × ℝ), C p ∂box M = …
  rw [← integral_add' iA iB, ← integral_add (iA.add iB) iC]
  --> ⊢ ∫ (a : ℝ × ℝ), (A + B) a + C a ∂box M = …
  congr 1; ext p
  --> p : ℝ × ℝ  ⊢ (A + B) p + C p = …
  simp only [A, B, C, Pi.add_apply]
  --> ⊢ sin p.2 * (sinh p.1 * (4 * Uμ p ^ 2 - U p ^ 2)) + sinh p.1 * (sin p.2 * (4 * (Uθ p ^ 2 + (sinh p.1 * W p) ^ 2) + (1 - 8 * (q * R) * cos p.2) * U p ^ 2)) + sinh p.1 * sin p.2 * (2 * sin p.2 * W p) ^ 2 = …
  ring

theorem energy_neg {m : ℕ} {q : ℝ} {p : Polynomial ℝ} (hQ : Q m (8 * (q * 2)) p < 0) :
    ∃ ψ, State m ψ ∧ ∫ x, (gradSq ψ x / 2 + potential q 2 x * ψ x ^ 2) < 0 := by
  obtain ⟨u, u', w, ε, hε, hu, du, cu, cu', cw, hw, hang⟩ := angular_upper hQ
  --> u u' w : ℝ → ℝ;  ε : ℝ;  hε : 0 < ε;  hu : ∀ (x : ℝ), u x = sin x ^ m * Polynomial.eval (cos x) p
  --> du : ∀ (x : ℝ), HasDerivAt u (u' x) x;  cu : Continuous u;  cu' : Continuous u';  cw : Continuous w
  --> hw : ∀ (x : ℝ), ↑m * u x = sin x * w x
  --> hang : ∫ (x : ℝ) in 0..π, sin x * (4 * (u' x ^ 2 + w x ^ 2) + (1 + ε - 8 * (q * 2) * cos x) * u x ^ 2) < 0
  obtain ⟨f, M, hM, sf, f0, fM, hrad, hpos⟩ := radial_upper m hε
  --> f : ℝ → ℝ;  M : ℝ;  hM : 0 < M;  sf : ContDiff ℝ (↑⊤) f;  f0 : ∀ x ≤ 1, f x = 0
  --> fM : ∀ x ≥ M, f x = 0
  --> hrad : ∫ (x : ℝ) in 0..M, sinh x * (4 * (deriv f x ^ 2 + (↑m * f x / sinh x) ^ 2) - (1 + ε) * f x ^ 2) < 0
  --> hpos : 0 < ∫ (x : ℝ) in 0..M, sinh x * f x ^ 2
  let ξ (x : Space) := (‖x + !₂[0, 0, 1]‖ + ‖x - !₂[0, 0, 1]‖) / 2
  let η (x : Space) := (‖x + !₂[0, 0, 1]‖ - ‖x - !₂[0, 0, 1]‖) / 2
  let k (μ : ℝ) := f μ / sinh μ ^ m
  have sk : ContDiff ℝ (⊤ : ℕ∞) k :=
    contDiff_div sf f0 fun x hx => ⟨contDiff_sinh.contDiffAt.pow m, by positivity⟩
  let ψ (x : Space) := ((⟨x 0, x 1⟩ : ℂ) ^ m).re * (k (arcosh (ξ x)) * p.eval (η x))
  have cξ : Continuous ξ := by fun_prop
  have two (x : Space) : ‖(x + !₂[0, 0, 1]) - (x - !₂[0, 0, 1])‖ = 2 := norm_three (by norm_num) (by simp; /-> x : Space  ⊢ 1 + 1 = 2 -/ norm_num)
  have ξ1 (x : Space) : 1 ≤ ξ x := by
    have := (two x).ge.trans (norm_sub_le _ _)
    --> this : 2 ≤ ‖x + !₂[0, 0, 1]‖ + ‖x - !₂[0, 0, 1]‖
    simp only [ξ]; /-> ⊢ 1 ≤ (‖x + !₂[0, 0, 1]‖ + ‖x - !₂[0, 0, 1]‖) / 2 -/ linarith
  have ξΦ (μ θ φ : ℝ) : ξ (Φ 1 μ θ φ) = cosh μ := by
    simp only [ξ, norm_plus one_pos, norm_minus one_pos]; /-> ⊢ (1 * (cosh μ + cos θ) + 1 * (cosh μ - cos θ)) / 2 = cosh μ -/ ring
  have ηΦ (μ θ φ : ℝ) : η (Φ 1 μ θ φ) = cos θ := by
    simp only [η, norm_plus one_pos, norm_minus one_pos]; /-> ⊢ (1 * (cosh μ + cos θ) - 1 * (cosh μ - cos θ)) / 2 = cos θ -/ ring
  have sψ : ContDiff ℝ (⊤ : ℕ∞) ψ := by
    refine contDiff_cut cξ (one_lt_cosh.2 one_ne_zero) (fun x hx => ?_) fun x hx => ?_
    --> x : Space;  hx : ξ x < cosh 1  ⊢ ψ x = 0
    · have := (arcosh_le_arcosh (by linarith [ξ1 x]) (cosh_pos 1)).2 hx.le
      --> this : arcosh (ξ x) ≤ arcosh (cosh 1)
      rw [arcosh_cosh zero_le_one] at this
      --> this : arcosh (ξ x) ≤ 1
      simp [ψ, k, f0 _ this]
    --> x : Space;  hx : 1 < ξ x  ⊢ ContDiffAt ℝ (↑⊤) ψ x
    have n1 : ContDiffAt ℝ (⊤ : ℕ∞) (fun x : Space => ‖x + !₂[0, 0, 1]‖) x :=
      (contDiffAt_id.add contDiffAt_const).norm ℝ fun (h : x + _ = 0) => by
        --> h : x + !₂[0, 0, 1] = 0  ⊢ False
        have := two x
        --> this : ‖x + !₂[0, 0, 1] - (x - !₂[0, 0, 1])‖ = 2
        simp only [ξ, h, zero_sub, norm_neg, norm_zero] at hx this
        --> hx : 1 < (0 + ‖x - !₂[0, 0, 1]‖) / 2;  this : ‖x - !₂[0, 0, 1]‖ = 2
        linarith
    have n2 : ContDiffAt ℝ (⊤ : ℕ∞) (fun x : Space => ‖x - !₂[0, 0, 1]‖) x :=
      (contDiffAt_id.sub contDiffAt_const).norm ℝ fun (h : x - _ = 0) => by
        --> h : x - !₂[0, 0, 1] = 0  ⊢ False
        have := two x
        --> this : ‖x + !₂[0, 0, 1] - (x - !₂[0, 0, 1])‖ = 2
        simp only [ξ, h, sub_zero, norm_zero] at hx this
        --> hx : 1 < (‖x + !₂[0, 0, 1]‖ + 0) / 2;  this : ‖x + !₂[0, 0, 1]‖ = 2
        linarith
    have n3 : ContDiff ℝ (⊤ : ℕ∞) fun x : Space => (⟨x 0, x 1⟩ : ℂ) :=
      Complex.equivRealProdCLM.symm.contDiff.comp (f := fun x : Space => (x 0, x 1)) (by fun_prop)
    have n4 : ContDiff ℝ (⊤ : ℕ∞) fun t => p.eval t := by simpa using p.contDiff_aeval (𝕜 := ℝ) _
    exact (Complex.reCLM.contDiff.comp (n3.pow m)).contDiffAt.mul
      ((sk.contDiffAt.comp x ((contDiffAt_arcosh hx).comp x ((n1.add n2).div_const 2))).mul
        (n4.contDiffAt.comp x ((n1.sub n2).div_const 2)))
  have supp : tsupport ψ ⊆ {x | ξ x ≤ cosh M} := by
    refine closure_minimal (fun x hx => ?_) (isClosed_le cξ continuous_const)
    --> x : Space;  hx : x ∈ Function.support ψ  ⊢ x ∈ {x | ξ x ≤ cosh M}
    by_contra h
    --> h : x ∉ {x | ξ x ≤ cosh M}  ⊢ False
    have := (arcosh_le_arcosh (cosh_pos M) (by linarith [ξ1 x])).2 (le_of_not_ge (show ¬ξ x ≤ cosh M from h))
    --> this : arcosh (cosh M) ≤ arcosh (ξ x)
    rw [arcosh_cosh hM.le] at this
    --> this : M ≤ arcosh (ξ x)
    exact hx (by simp [ψ, k, fM _ this])
  refine ⟨ψ, ⟨sψ, ?_, ?_⟩, ?_⟩
  --> ⊢ HasCompactSupport ψ
  · refine (isCompact_closedBall (!₂[0, 0, 1] : Space) (2 * cosh M)).of_isClosed_subset (isClosed_tsupport _)
      fun x hx => ?_
    --> x : WithLp 2 (Fin 3 → ℝ);  hx : x ∈ tsupport ψ  ⊢ x ∈ Metric.closedBall !₂[0, 0, 1] (2 * cosh M)
    have : (‖x + !₂[0, 0, 1]‖ + ‖x - !₂[0, 0, 1]‖) / 2 ≤ cosh M := supp hx
    rw [mem_closedBall_iff_norm]
    --> ⊢ ‖x - !₂[0, 0, 1]‖ ≤ 2 * cosh M
    linarith [norm_nonneg (x + !₂[0, 0, 1])]
  --> ⊢ ∃ f, ∀ (x : Space), ψ x = ({ re := x.ofLp 0, im := x.ofLp 1 } ^ m).re * f ‖x‖ (x.ofLp 2)
  · refine ⟨fun r z => k (arcosh ((√(r ^ 2 + 2 * z + 1) + √(r ^ 2 - 2 * z + 1)) / 2)) *
      p.eval ((√(r ^ 2 + 2 * z + 1) - √(r ^ 2 - 2 * z + 1)) / 2), fun x => ?_⟩
    --> x : Space
    --> ⊢ ψ x = … * (fun r z => k (arcosh ((√(r ^ 2 + 2 * z + 1) + √(r ^ 2 - 2 * z + 1)) / 2)) * Polynomial.eval ((√(r ^ 2 + 2 * z + 1) - √(r ^ 2 - 2 * z + 1)) / 2) p) ‖x‖ (x.ofLp 2)
    have e1 : ‖x‖ ^ 2 + 2 * x 2 + 1 = ‖x + !₂[0, 0, 1]‖ ^ 2 := by
      simp [EuclideanSpace.real_norm_sq_eq, Fin.sum_univ_three]; /-> ⊢ x.ofLp 0 ^ 2 + x.ofLp 1 ^ 2 + x.ofLp 2 ^ 2 + 2 * x.ofLp 2 + 1 = x.ofLp 0 ^ 2 + x.ofLp 1 ^ 2 + (x.ofLp 2 + 1) ^ 2 -/ ring
    have e2 : ‖x‖ ^ 2 - 2 * x 2 + 1 = ‖x - !₂[0, 0, 1]‖ ^ 2 := by
      simp [EuclideanSpace.real_norm_sq_eq, Fin.sum_univ_three]; /-> ⊢ x.ofLp 0 ^ 2 + x.ofLp 1 ^ 2 + x.ofLp 2 ^ 2 - 2 * x.ofLp 2 + 1 = x.ofLp 0 ^ 2 + x.ofLp 1 ^ 2 + (x.ofLp 2 - 1) ^ 2 -/ ring
    simp only [e1, e2, sqrt_sq (norm_nonneg _), ψ, ξ, η]
  --> ⊢ ∫ (x : Space), gradSq ψ x / 2 + potential q 2 x * ψ x ^ 2 < 0
  have cf := sf.continuous
  --> cf : Continuous f
  have cf' : Continuous (deriv f) := sf.continuous_deriv (by simp)
  obtain ⟨h, ch, hh⟩ : ∃ h : ℝ → ℝ, Continuous h ∧ ∀ x, f x / sinh x = h x :=
    ⟨_, (contDiff_div sf f0 fun x hx => ⟨contDiff_sinh.contDiffAt, by positivity⟩).continuous, fun _ => rfl⟩
  simp only [mul_div_assoc, hh] at hrad
  --> hrad : ∫ (x : ℝ) in 0..M, sinh x * (4 * (deriv f x ^ 2 + (↑m * h x) ^ 2) - (1 + ε) * f x ^ 2) < 0
  have h22 : (2 : ℝ) / 2 = 1 := by norm_num
  obtain ⟨c, hc, e⟩ := energy_eq (m := m) (sψ.differentiable (by simp)) q two_pos (M := M)
    (U := fun μ θ => f μ * u θ) (Uμ := fun μ θ => deriv f μ * u θ) (Uθ := fun μ θ => f μ * u' θ)
    (W := fun μ θ => h μ * w θ)
    (fun μ hμ θ φ => by
      --> μ : ℝ;  hμ : μ > 0;  θ φ : ℝ  ⊢ ψ (Φ (2 / 2) μ θ φ) = cos (↑m * φ) * (f μ * u θ)
      have : 0 < sinh μ := by positivity
      simp only [h22, ψ, harmonic_eq, ξΦ, ηΦ, arcosh_cosh hμ.le, k, hu, one_mul, mul_pow]
      --> ⊢ sinh μ ^ m * sin θ ^ m * cos (↑m * φ) * (f μ / sinh μ ^ m * Polynomial.eval (cos θ) p) = cos (↑m * φ) * (f μ * (sin θ ^ m * Polynomial.eval (cos θ) p))
      field_simp)
    (fun μ θ => (sf.differentiable (by simp) μ).hasDerivAt.mul_const _) (fun μ θ => (du θ).const_mul _)
    (fun μ hμ θ => by
      --> μ : ℝ;  hμ : μ > 0;  θ : ℝ  ⊢ ↑m * (f μ * u θ) = sinh μ * sin θ * (h μ * w θ)
      have : 0 < sinh μ := by positivity
      rw [← hh, mul_left_comm, hw]
      --> ⊢ f μ * (sin θ * w θ) = sinh μ * sin θ * (f μ / sinh μ * w θ)
      field_simp)
    (fun μ hμ θ φ hx => by
      --> μ : ℝ;  hμ : μ > M;  θ φ : ℝ;  hx : Φ (2 / 2) μ θ φ ∈ tsupport ψ  ⊢ False
      have : ξ _ ≤ cosh M := supp hx
      --> this : ξ (Φ (2 / 2) μ θ φ) ≤ cosh M
      rw [h22, ξΦ, cosh_le_cosh, abs_of_pos hM] at this
      --> this : |μ| ≤ M
      linarith [le_abs_self μ])
    (by fun_prop) (by fun_prop) (by fun_prop) (by fun_prop)
  --> c : ℝ;  hc : c > 0
  --> e : ∫ (x : Space), gradSq ψ x / 2 + potential q 2 x * ψ x ^ 2 = c * ∫ (p : ℝ × ℝ), sinh p.1 * sin p.2 * (4 * ((deriv f p.1 * u p.2) ^ 2 + (f p.1 * u' p.2) ^ 2 + (sinh p.1 ^ 2 + sin p.2 ^ 2) * (h p.1 * w p.2) ^ 2) - 8 * (q * 2) * cos p.2 * (f p.1 * u p.2) ^ 2) ∂box M
  rw [e]
  --> ⊢ c * ∫ (p : ℝ × ℝ), sinh p.1 * sin p.2 * (4 * ((deriv f p.1 * u p.2) ^ 2 + (f p.1 * u' p.2) ^ 2 + (sinh p.1 ^ 2 + sin p.2 ^ 2) * (h p.1 * w p.2) ^ 2) - 8 * (q * 2) * cos p.2 * (f p.1 * u p.2) ^ 2) ∂box M < 0
  refine mul_neg_of_pos_of_neg hc ?_
  --> ⊢ ∫ (p : ℝ × ℝ), sinh p.1 * sin p.2 * (4 * ((deriv f p.1 * u p.2) ^ 2 + (f p.1 * u' p.2) ^ 2 + (sinh p.1 ^ 2 + sin p.2 ^ 2) * (h p.1 * w p.2) ^ 2) - 8 * (q * 2) * cos p.2 * (f p.1 * u p.2) ^ 2) ∂box M < 0
  have hnn : 0 ≤ ∫ θ in Ioc 0 π, sin θ * u θ ^ 2 := setIntegral_nonneg measurableSet_Ioc fun θ h =>
    mul_nonneg (sin_nonneg_of_nonneg_of_le_pi h.1.le h.2) (sq_nonneg _)
  rw [intervalIntegral.integral_of_le (by positivity)] at hrad hpos hang
  --> hang : ∫ (x : ℝ) in Ioc 0 π, sin x * (4 * (u' x ^ 2 + w x ^ 2) + (1 + ε - 8 * (q * 2) * cos x) * u x ^ 2) ∂volume < 0
  --> hpos : 0 < ∫ (x : ℝ) in Ioc 0 M, sinh x * f x ^ 2 ∂volume
  --> hrad : ∫ (x : ℝ) in Ioc 0 M, sinh x * (4 * (deriv f x ^ 2 + (↑m * h x) ^ 2) - (1 + ε) * f x ^ 2) ∂volume < 0
  refine lt_of_eq_of_lt ?_ (add_neg_of_nonpos_of_neg (mul_nonpos_of_nonpos_of_nonneg hrad.le hnn)
    (mul_neg_of_pos_of_neg hpos hang))
  --> ⊢ … = ((∫ (x : ℝ) in Ioc 0 M, sinh x * (4 * (deriv f x ^ 2 + (↑m * h x) ^ 2) - (1 + ε) * f x ^ 2) ∂volume) * ∫ (θ : ℝ) in Ioc 0 π, sin θ * u θ ^ 2) + (∫ (x : ℝ) in Ioc 0 M, sinh x * f x ^ 2 ∂volume) * ∫ (x : ℝ) in Ioc 0 π, sin x * (4 * (u' x ^ 2 + w x ^ 2) + (1 + ε - 8 * (q * 2) * cos x) * u x ^ 2) ∂volume
  rw [← integral_prod_mul, ← integral_prod_mul,
    ← integral_add (integrable_box (by fun_prop) M) (integrable_box (by fun_prop) M)]
  --> ⊢ … = ∫ (a : ℝ × ℝ), sinh a.1 * (4 * (deriv f a.1 ^ 2 + (↑m * h a.1) ^ 2) - (1 + ε) * f a.1 ^ 2) * (sin a.2 * u a.2 ^ 2) + sinh a.1 * f a.1 ^ 2 * (sin a.2 * (4 * (u' a.2 ^ 2 + w a.2 ^ 2) + (1 + ε - 8 * (q * 2) * cos a.2) * u a.2 ^ 2)) ∂box M
  congr 1; ext ⟨μ, θ⟩
  --> μ θ : ℝ  ⊢ (long)
  have : f μ = sinh μ * h μ := by
    rw [← hh]
    --> ⊢ f μ = sinh μ * (f μ / sinh μ)
    rcases le_or_gt μ 0 with h0 | h0
    --> h0 : μ ≤ 0
    · simp [f0 μ (by linarith)]
    --> h0 : 0 < μ
    · have : 0 < sinh μ := by positivity
      field_simp
  dsimp only
  --> ⊢ sinh μ * sin θ * (4 * ((deriv f μ * u θ) ^ 2 + (f μ * u' θ) ^ 2 + (sinh μ ^ 2 + sin θ ^ 2) * (h μ * w θ) ^ 2) - 8 * (q * 2) * cos θ * (f μ * u θ) ^ 2) = sinh μ * (4 * (deriv f μ ^ 2 + (↑m * h μ) ^ 2) - (1 + ε) * f μ ^ 2) * (sin θ * u θ ^ 2) + sinh μ * f μ ^ 2 * (sin θ * (4 * (u' θ ^ 2 + w θ ^ 2) + (1 + ε - 8 * (q * 2) * cos θ) * u θ ^ 2))
  rw [this]
  --> ⊢ sinh μ * sin θ * (4 * ((deriv f μ * u θ) ^ 2 + (sinh μ * h μ * u' θ) ^ 2 + …) - 8 * (q * 2) * cos θ * (sinh μ * h μ * u θ) ^ 2) = sinh μ * (… - (1 + ε) * (sinh μ * h μ) ^ 2) * (sin θ * u θ ^ 2) + sinh μ * (sinh μ * h μ) ^ 2 * …
  linear_combination -4 * sinh μ * sin θ * h μ ^ 2 * (m * u θ + sin θ * w θ) * hw θ

theorem bounds {x ε L U : ℝ} (h : NearCrit angularMomentum x ε) (hx : 0 < x) (h0 : 0 ≤ ε) (h1 : ε < 1)
    (hU : 0 ≤ U) (hl : (8 * L * (1 + ε)) ^ 2 ≤ x) (hu : x < (8 * U * (1 - ε)) ^ 2) :
    Claim L ∧ ¬Claim U := by
  rw [← sq_sqrt hx.le] at h
  --> h : NearCrit angularMomentum (√x ^ 2) ε
  have hg := sqrt_pos.2 hx
  --> hg : 0 < √x
  have h1 := sub_pos.2 h1
  --> h1 : 0 < 1 - ε
  constructor
  --> ⊢ Claim L
  · intro q R hq hR hlt ψ hψ
    --> q R : ℝ;  hq : 0 < q;  hR : 0 < R;  hlt : q * R < L;  ψ : Space → ℝ;  hψ : IsState ψ
    --> ⊢ 0 ≤ ∫ (x : Space), gradSq ψ x / 2 + potential q R x * ψ x ^ 2
    exact energy_nonneg hq hR (poly_lower h hg (by positivity) (le_trans (by gcongr) (le_sqrt_of_sq_le hl))) hψ
  --> ⊢ ¬Claim U
  · intro hc
    --> hc : Claim U  ⊢ False
    have hu := (sqrt_lt hx.le (by positivity)).2 hu
    --> hu : √x < 8 * U * (1 - ε)
    obtain ⟨g, g1, g2⟩ := exists_between ((div_lt_iff₀ h1).2 hu)
    --> g : ℝ;  g1 : √x / (1 - ε) < g;  g2 : g < 8 * U
    have g0 : 0 < g := lt_trans (by positivity) g1
    obtain ⟨p, hp⟩ := poly_upper h hg g0.le ((div_lt_iff₀ h1).1 g1)
    --> p : Polynomial ℝ;  hp : Q angularMomentum g p < 0
    rw [show g = 8 * (g / 16 * 2) by ring] at hp
    --> hp : Q angularMomentum (8 * (g / 16 * 2)) p < 0
    obtain ⟨ψ, hψ, hE⟩ := energy_neg hp
    --> ψ : Space → ℝ;  hψ : State angularMomentum ψ
    --> hE : ∫ (x : Space), gradSq ψ x / 2 + potential (g / 16) 2 x * ψ x ^ 2 < 0
    exact hE.not_ge (hc (g / 16) 2 (by positivity) two_pos (by linarith) ψ hψ)

end Dipole
end

/-! ## The long arithmetic of numerics.py encloses the continued fraction -/

noncomputable section
namespace Dipole
open Finset Numerics
attribute [local irreducible] half blocks chunks words scale accuracy

/-- The number whose first `r` chunks are `d 0, d 1, …`. -/
def val (r : ℕ) (d : ℕ → ℝ) : ℝ := ∑ i ∈ range r, d i * z ^ i

lemma z_pos : 0 < z := one_div_pos.2 (pow_pos two_pos _)

lemma val_succ (r : ℕ) (d : ℕ → ℝ) : val (r + 1) d = val r d + d r * z ^ r := sum_range_succ _ _

lemma val_congr {r : ℕ} {a b : ℕ → ℝ} (h : ∀ i < r, a i = b i) : val r a = val r b :=
  sum_congr rfl fun i hi => by rw [h i (mem_range.1 hi)]

lemma val_unit {r : ℕ} (hr : 0 < r) (c : ℝ) : val r (fun i => c * (1 - i : ℕ)) = c := by
  rw [val, sum_eq_single_of_mem 0 (mem_range.2 hr) fun i _ hi => by simp [show 1 - i = 0 by omega]]
  --> ⊢ c * ↑(1 - 0) * z ^ 0 = c
  simp

lemma val_trunc (hz : z ≤ 1 / 2) {r R : ℕ} (hr : r ≤ R) {d : ℕ → ℝ} (h : ∀ i < R, |d i| ≤ 100000) :
    |val R d - val r d| ≤ 200000 * z ^ r := by
  suffices |val R d - val r d| ≤ 200000 * (z ^ r - z ^ R) by linarith [pow_pos z_pos R]
  induction R, hr using Nat.le_induction with
  --> h : ∀ i < r, |d i| ≤ 100000  ⊢ |val r d - val r d| ≤ 200000 * (z ^ r - z ^ r)
  | base => simp
  | succ R _ ih =>
    --> ih : (∀ i < R, |d i| ≤ 100000) → |val R d - val r d| ≤ 200000 * (z ^ r - z ^ R)
    --> h : ∀ i < R + 1, |d i| ≤ 100000  ⊢ |val (R + 1) d - val r d| ≤ 200000 * (z ^ r - z ^ (R + 1))
    have h1 := abs_le.1 (ih fun i hi => h i (by omega))
    --> h1 : -(200000 * (z ^ r - z ^ R)) ≤ val R d - val r d ∧ val R d - val r d ≤ 200000 * (z ^ r - z ^ R)
    have h2 := abs_le.1 (h R (by omega))
    --> h2 : -100000 ≤ d R ∧ d R ≤ 100000
    have h3 := pow_pos z_pos R
    --> h3 : 0 < z ^ R
    rw [val_succ, pow_succ, abs_le]
    --> ⊢ -(200000 * (z ^ r - z ^ R * z)) ≤ val R d + d R * z ^ R - val r d ∧ val R d + d R * z ^ R - val r d ≤ 200000 * (z ^ r - z ^ R * z)
    constructor <;> nlinarith

lemma val_bound (hz : z ≤ 1 / 2) {R : ℕ} {d : ℕ → ℝ} (h : ∀ i < R, |d i| ≤ 100000) : |val R d| ≤ 200000 := by
  simpa [val] using val_trunc hz R.zero_le h

lemma val_carry {r : ℕ} {a t d : ℕ → ℝ} (h : ∀ i < r, d i = a i + t i - z * t (i + 1)) (h0 : t 0 = 0) :
    val r d = val r a - t r * z ^ r := by
  induction r with
  --> h : ∀ i < 0, d i = a i + t i - z * t (i + 1)  ⊢ val 0 d = val 0 a - t 0 * z ^ 0
  | zero => simp [val, h0]
  --> ih : (∀ i < r, d i = a i + t i - z * t (i + 1)) → val r d = val r a - t r * z ^ r
  --> h : ∀ i < r + 1, d i = a i + t i - z * t (i + 1)
  --> ⊢ val (r + 1) d = val (r + 1) a - t (r + 1) * z ^ (r + 1)
  | succ r ih => rw [val_succ, val_succ, ih fun i hi => h i (by omega), h r (by omega)]; /-> ⊢ val r a - t r * z ^ r + (a r + t r - z * t (r + 1)) * z ^ r = val r a + a r * z ^ r - t (r + 1) * z ^ (r + 1) -/ ring

lemma val_carry_le {r : ℕ} {a t d : ℕ → ℝ} {v e : ℝ} (h : ∀ i < r, d i = a i + t i - z * t (i + 1))
    (h0 : t 0 = 0) (hr : |t r| ≤ 100000) (ha : |val r a - v| ≤ e * z ^ r) :
    |val r d - v| ≤ (e + 100000) * z ^ r := by
  rw [val_carry h h0, sub_right_comm, add_mul]
  --> ⊢ |val r a - v - t r * z ^ r| ≤ e * z ^ r + 100000 * z ^ r
  refine (abs_sub _ _).trans (add_le_add ha ?_)
  --> ⊢ |t r * z ^ r| ≤ 100000 * z ^ r
  rw [abs_mul, abs_of_pos (pow_pos z_pos r)]
  --> ⊢ |t r| * z ^ r ≤ 100000 * z ^ r
  exact mul_le_mul_of_nonneg_right hr (pow_pos z_pos r).le

def conv (a b : ℕ → ℝ) (i : ℕ) : ℝ := ∑ l ∈ range (i + 1), a l * b (i - l)

lemma val_conv (hz : z ≤ 1 / 2) {r : ℕ} (hr : r ≤ 100000) {a b : ℕ → ℝ} (ha : ∀ i < r, |a i| ≤ 100000)
    (hb : ∀ i < r, |b i| ≤ 100000) {v e B : ℝ} (hv : |val r a - v| ≤ e * z ^ r) (hB : |val r b| ≤ B) :
    |val r (conv a b) - v * val r b| ≤ (2 * 10 ^ 15 + e * B) * z ^ r := by
  have h1 : val r (conv a b) = ∑ l ∈ range r, a l * z ^ l * val (r - l) b := by
    simp only [val, conv, mul_sum, sum_mul]
    --> ⊢ ∑ i ∈ range r, ∑ i_1 ∈ range (i + 1), a i_1 * b (i - i_1) * z ^ i = ∑ l ∈ range r, ∑ i ∈ range (r - l), a l * z ^ l * (b i * z ^ i)
    rw [← sum_range_diag_flip]
    --> ⊢ … = ∑ m ∈ range r, ∑ k ∈ range (m + 1), a k * z ^ k * (b (m - k) * z ^ (m - k))
    refine sum_congr rfl fun i _ => sum_congr rfl fun l hl => ?_
    --> i : ℕ;  x✝ : i ∈ range r;  l : ℕ;  hl : l ∈ range (i + 1)
    --> ⊢ a l * b (i - l) * z ^ i = a l * z ^ l * (b (i - l) * z ^ (i - l))
    rw [← pow_mul_pow_sub z (mem_range_succ_iff.1 hl)]; /-> ⊢ a l * b (i - l) * (z ^ l * z ^ (i - l)) = a l * z ^ l * (b (i - l) * z ^ (i - l)) -/ ring
  have h2 : |val r (conv a b) - val r a * val r b| ≤ ∑ _l ∈ range r, 2 * 10 ^ 10 * z ^ r := by
    rw [h1, val.eq_1 r a, sum_mul, ← sum_sub_distrib]
    --> ⊢ |∑ x ∈ range r, (a x * z ^ x * val (r - x) b - a x * z ^ x * val r b)| ≤ ∑ _l ∈ range r, 2 * 10 ^ 10 * z ^ r
    refine (abs_sum_le_sum_abs _ _).trans (sum_le_sum fun l hl => ?_)
    --> l : ℕ;  hl : l ∈ range r
    --> ⊢ |a l * z ^ l * val (r - l) b - a l * z ^ l * val r b| ≤ 2 * 10 ^ 10 * z ^ r
    have hp := pow_pos z_pos l
    --> hp : 0 < z ^ l
    rw [← mul_sub, abs_mul, abs_mul, abs_sub_comm, abs_of_pos hp, ← pow_mul_pow_sub z (mem_range.1 hl).le]
    --> ⊢ |a l| * z ^ l * |val r b - val (r - l) b| ≤ 2 * 10 ^ 10 * (z ^ l * z ^ (r - l))
    exact (mul_le_mul (mul_le_mul_of_nonneg_right (ha l (mem_range.1 hl)) hp.le)
      (val_trunc hz (r.sub_le l) hb) (abs_nonneg _) (by positivity)).trans_eq (by ring)
  have h3 := mul_le_mul hv hB (abs_nonneg _) ((abs_nonneg _).trans hv)
  --> h3 : |val r a - v| * |val r b| ≤ e * z ^ r * B
  rw [← abs_mul, sub_mul] at h3
  --> h3 : |val r a * val r b - v * val r b| ≤ e * z ^ r * B
  rw [sum_const, card_range, nsmul_eq_mul] at h2
  --> h2 : |val r (conv a b) - val r a * val r b| ≤ ↑r * (2 * 10 ^ 10 * z ^ r)
  have h4 := mul_le_mul_of_nonneg_right (show (r : ℝ) ≤ 100000 by exact_mod_cast hr) (pow_pos z_pos r).le
  --> h4 : ↑r * z ^ r ≤ 100000 * z ^ r
  linarith [abs_sub_le (val r (conv a b)) (val r a * val r b) (v * val r b)]

lemma karatsuba (a b : ℕ → ℝ) (i : ℕ) : conv a b i = ∑ l ∈ range (i + 1), a l * b l -
    ∑ l ∈ range ((i + 1) / 2), (a l - a (i - l)) * (b l - b (i - l)) := by
  let g (l : ℕ) := if l < (i + 1) / 2 then a (i - l) * (b (i - l) - b l) else 0
  have h1 := sum_range_reflect g (i + 1)
  --> h1 : ∑ j ∈ range (i + 1), g (i + 1 - 1 - j) = ∑ j ∈ range (i + 1), g j
  rw [show range ((i + 1) / 2) = (range (i + 1)).filter (· < (i + 1) / 2) by ext; simp; omega, sum_filter,
    ← add_left_inj (∑ j ∈ range (i + 1), g j)]
  --> ⊢ conv a b i + ∑ j ∈ range (i + 1), g j = (∑ l ∈ range (i + 1), a l * b l - ∑ a_1 ∈ range (i + 1), if a_1 < (i + 1) / 2 then (a a_1 - a (i - a_1)) * (b a_1 - b (i - a_1)) else 0) + ∑ j ∈ range (i + 1), g j
  nth_rw 1 [← h1]
  --> ⊢ conv a b i + ∑ j ∈ range (i + 1), g (i + 1 - 1 - j) = …
  rw [conv, ← sum_sub_distrib, ← sum_add_distrib, ← sum_add_distrib]
  --> ⊢ ∑ x ∈ range (i + 1), (a x * b (i - x) + g (i + 1 - 1 - x)) = ∑ x ∈ range (i + 1), ((a x * b x - if x < (i + 1) / 2 then (a x - a (i - x)) * (b x - b (i - x)) else 0) + g x)
  refine sum_congr rfl fun l hl => ?_
  --> l : ℕ;  hl : l ∈ range (i + 1)
  --> ⊢ a l * b (i - l) + g (i + 1 - 1 - l) = (a l * b l - if l < (i + 1) / 2 then (a l - a (i - l)) * (b l - b (i - l)) else 0) + g l
  have hl := mem_range_succ_iff.1 hl
  --> hl : l ≤ i
  simp only [g, Nat.add_sub_cancel, Nat.sub_sub_self hl]
  --> ⊢ (a l * b (i - l) + if i - l < (i + 1) / 2 then a l * (b l - b (i - l)) else 0) = … + if l < (i + 1) / 2 then a (i - l) * (b (i - l) - b l) else 0
  split_ifs
  --> h✝¹ : i - l < (i + 1) / 2;  h✝ : l < (i + 1) / 2
  --> ⊢ a l * b (i - l) + a l * (b l - b (i - l)) = a l * b l - … + a (i - l) * (b (i - l) - b l)
  · omega
  --> h✝¹ : i - l < (i + 1) / 2;  h✝ : ¬l < (i + 1) / 2
  --> ⊢ a l * b (i - l) + a l * (b l - b (i - l)) = a l * b l - 0 + 0
  · ring
  --> h✝¹ : ¬i - l < (i + 1) / 2;  h✝ : l < (i + 1) / 2
  --> ⊢ a l * b (i - l) + 0 = a l * b l - (a l - a (i - l)) * (b l - b (i - l)) + a (i - l) * (b (i - l) - b l)
  · ring
  --> h✝¹ : ¬i - l < (i + 1) / 2;  h✝ : ¬l < (i + 1) / 2  ⊢ a l * b (i - l) + 0 = a l * b l - 0 + 0
  · rw [show i - l = l by omega]; /-> ⊢ a l * b l + 0 = a l * b l - 0 + 0 -/ ring

lemma sevens (f : ℕ → ℝ) (n : ℕ) : ∑ a ∈ range n, ∑ b ∈ range 7, f (7 * a + b) = ∑ l ∈ range (7 * n), f l := by
  induction n with
  --> ⊢ ∑ a ∈ range 0, ∑ b ∈ range 7, f (7 * a + b) = ∑ l ∈ range (7 * 0), f l
  | zero => simp
  --> ih : ∑ a ∈ range n, ∑ b ∈ range 7, f (7 * a + b) = ∑ l ∈ range (7 * n), f l
  --> ⊢ ∑ a ∈ range (n + 1), ∑ b ∈ range 7, f (7 * a + b) = ∑ l ∈ range (7 * (n + 1)), f l
  | succ n ih => rw [sum_range_succ, ih, mul_add_one, sum_range_add]

lemma sum_cut (f : ℕ → ℝ) {n N : ℕ} (h : n ≤ N) :
    ∑ l ∈ range N, (if l < n then f l else 0) = ∑ l ∈ range n, f l := by
  rw [← sum_filter]; congr 1; ext; simp; omega

lemma ypow_ok (hF : Facts) (j : ℕ) (hj : j ≤ half) :
    |val chunks (ypow j 2) - y ^ j| ≤ (j * (3 * 10 ^ 15) + 100000) * z ^ chunks := by
  obtain ⟨⟨hz, y0, y1, c0, c1, -⟩, hy, -, -, -, hp, -⟩ := hF
  --> hz : z ≤ 1 / 2;  y0 : 0 < y;  y1 : y ≤ 1;  c0 : 0 < chunks;  c1 : chunks ≤ 100000
  --> hy : ∀ i < chunks, |ychunk i| ≤ 100000
  --> hp : ∀ j < half + 1, ∀ s < 3, ∀ i < chunks + 1, |ypow j s i| ≤ 100000
  have step (j : ℕ) (hj : j ≤ half) (e : ℝ) := val_carry_le (r := chunks) (a := ypow j 0) (t := ypow j 1)
    (d := ypow j 2) (v := y ^ j) (e := e) (fun i hi => by rw [ypow.eq_1 j 2]; /-> hj✝ : j✝ ≤ half;  e : ℝ;  i : ℕ;  hi : i < chunks  ⊢ (long) -/ simp [hi.not_ge])
    (by rw [ypow.eq_1]; simp) (hp j (by omega) 1 (by omega) _ (by omega))
  --> step : ∀ j ≤ half, ∀ (e : ℝ), |val chunks (ypow j 0) - y ^ j| ≤ e * z ^ chunks → |val chunks (ypow j 2) - y ^ j| ≤ (e + 100000) * z ^ chunks
  induction j with
  | zero =>
    --> hj : 0 ≤ half  ⊢ |val chunks (ypow 0 2) - y ^ 0| ≤ (↑0 * (3 * 10 ^ 15) + 100000) * z ^ chunks
    refine step 0 hj _ ?_
    --> ⊢ |val chunks (ypow 0 0) - y ^ 0| ≤ ↑0 * (3 * 10 ^ 15) * z ^ chunks
    rw [val_congr (b := fun i => 1 * (1 - i : ℕ)) fun i hi => by rw [ypow.eq_1]; simp [hi.not_ge], val_unit c0]
    --> ⊢ |1 - y ^ 0| ≤ ↑0 * (3 * 10 ^ 15) * z ^ chunks
    simp
  | succ j ih =>
    --> ih : j ≤ half → |val chunks (ypow j 2) - y ^ j| ≤ (↑j * (3 * 10 ^ 15) + 100000) * z ^ chunks
    --> hj : j + 1 ≤ half
    --> ⊢ |val chunks (ypow (j + 1) 2) - y ^ (j + 1)| ≤ (↑(j + 1) * (3 * 10 ^ 15) + 100000) * z ^ chunks
    refine step _ hj _ ?_
    --> ⊢ |val chunks (ypow (j + 1) 0) - y ^ (j + 1)| ≤ ↑(j + 1) * (3 * 10 ^ 15) * z ^ chunks
    rw [val_congr (b := conv (ypow j 2) ychunk)]
    --> ⊢ |val chunks (conv (ypow j 2) ychunk) - y ^ (j + 1)| ≤ ↑(j + 1) * (3 * 10 ^ 15) * z ^ chunks
    · refine (val_conv hz c1 (fun i hi => hp j (by omega) 2 (by omega) i (by omega)) hy (ih (by omega))
        (B := 1) ((abs_of_pos y0).trans_le y1)).trans (mul_le_mul_of_nonneg_right ?_ (pow_pos z_pos _).le)
      --> ⊢ 2 * 10 ^ 15 + (↑j * (3 * 10 ^ 15) + 100000) * 1 ≤ ↑(j + 1) * (3 * 10 ^ 15)
      push_cast; /-> ⊢ 2 * 10 ^ 15 + (↑j * (3 * 10 ^ 15) + 100000) * 1 ≤ (↑j + 1) * (3 * 10 ^ 15) -/ linarith
    --> ⊢ ∀ i < chunks, ypow (j + 1) 0 i = conv (ypow j 2) ychunk i
    · intro i hi
      --> i : ℕ;  hi : i < chunks
      rw [conv, ← sum_cut _ (show i + 1 ≤ 7 * (7 * (7 * (i / 343 + 1))) by omega), ← sevens, ← sevens, ← sevens,
        ypow.eq_1]
      simp only [hi.not_ge, Nat.add_one_ne_zero, if_false, if_true, Nat.add_sub_cancel]

/-- An entry of a block's exact transfer matrix. -/
def transfer (b c t : ℕ) : ℝ := ∑ j ∈ range (half + 1), coef b c t j * y ^ j

lemma coef_zero (b c t : ℕ) : ∀ j, t < 2 * j → coef b c t j = 0 := by
  induction t using Nat.strong_induction_on with
  | _ t ih =>
    --> ih : ∀ m < t, ∀ (j : ℕ), m < 2 * j → coef b c m j = 0
    intro j hj
    --> j : ℕ;  hj : t < 2 * j
    have j0 : j ≠ 0 := by omega
    rw [coef.eq_def]
    --> ⊢ (if t < 2 then if t + c = 1 ∧ j = 0 then sigma b else 0 else alpha (site b (t - 1)) * coef b c (t - 1) j - if j = 0 then 0 else ↑(2 ^ scale) * beta (site b (t - 1)) * coef b c (t - 2) (j - 1)) = 0
    by_cases ht : t < 2
    --> ht : t < 2
    · simp only [ht, j0, and_false, if_true, if_false]
    --> ht : ¬t < 2
    · rw [if_neg ht, ih _ (by omega) _ (by omega), ih _ (by omega) _ (by omega)]; /-> ⊢ (alpha (site b (t - 1)) * 0 - if j = 0 then 0 else ↑(2 ^ scale) * beta (site b (t - 1)) * 0) = 0 -/ simp

lemma transfer_start (b c : ℕ) {t : ℕ} (ht : t < 2) : transfer b c t = if t + c = 1 then Numerics.sigma b else 0 := by
  rw [transfer, sum_eq_single_of_mem 0 (by simp) fun j _ hj => by rw [coef.eq_def, if_pos ht]; /-> j : ℕ;  x✝ : j ∈ range (half + 1);  hj : j ≠ 0  ⊢ (if t + c = 1 ∧ j = 0 then sigma b else 0) * y ^ j = 0 -/ simp [hj],
    coef.eq_def, if_pos ht]
  --> ⊢ (if t + c = 1 ∧ 0 = 0 then sigma b else 0) * y ^ 0 = if t + c = 1 then sigma b else 0
  simp

lemma transfer_step (b c : ℕ) {t : ℕ} (ht : t < 2 * half) : transfer b c (t + 2) =
    alpha (site b (t + 1)) * transfer b c (t + 1) - x * beta (site b (t + 1)) * transfer b c t := by
  have h (j : ℕ) := coef.eq_def b c (t + 2) j
  --> h : ∀ (j : ℕ), coef b c (t + 2) j = if t + 2 < 2 then if t + 2 + c = 1 ∧ j = 0 then sigma b else 0 else alpha (site b (t + 2 - 1)) * coef b c (t + 2 - 1) j - if j = 0 then 0 else ↑(2 ^ scale) * beta (site b (t + 2 - 1)) * coef b c (t + 2 - 2) (j - 1)
  simp only [show ¬t + 2 < 2 by omega, if_false, Nat.add_sub_cancel, Nat.add_one_sub_one] at h
  --> h : ∀ (j : ℕ), coef b c (t + 2) j = alpha (site b (t + 1)) * coef b c (t + 1) j - if j = 0 then 0 else ↑(2 ^ scale) * beta (site b (t + 1)) * coef b c t (j - 1)
  simp only [transfer, h, sub_mul, sum_sub_distrib, mul_sum]
  --> ⊢ ∑ x ∈ range (half + 1), alpha (site b (t + 1)) * coef b c (t + 1) x * y ^ x - ∑ x ∈ range (half + 1), (if x = 0 then 0 else ↑(2 ^ scale) * beta (site b (t + 1)) * coef b c t (x - 1)) * y ^ x = ∑ i ∈ range (half + 1), alpha (site b (t + 1)) * (coef b c (t + 1) i * y ^ i) - ∑ i ∈ range (half + 1), x * beta (site b (t + 1)) * (coef b c t i * y ^ i)
  congr 1
  --> ⊢ ∑ x ∈ range (half + 1), alpha (site b (t + 1)) * coef b c (t + 1) x * y ^ x = ∑ i ∈ range (half + 1), alpha (site b (t + 1)) * (coef b c (t + 1) i * y ^ i)
  · simp only [mul_assoc]
  --> ⊢ ∑ x ∈ range (half + 1), (if x = 0 then 0 else ↑(2 ^ scale) * beta (site b (t + 1)) * coef b c t (x - 1)) * y ^ x = ∑ i ∈ range (half + 1), x * beta (site b (t + 1)) * (coef b c t i * y ^ i)
  · rw [sum_range_succ', sum_range_succ, coef_zero b c t half ht]
    --> ⊢ ∑ k ∈ range half, (if k + 1 = 0 then 0 else … * coef b c t (k + 1 - 1)) * y ^ (k + 1) + (if 0 = 0 then 0 else ↑(2 ^ scale) * beta (site b (t + 1)) * coef b c t (0 - 1)) * y ^ 0 = ∑ x ∈ range half, Numerics.x * beta (site b (t + 1)) * (coef b c t x * y ^ x) + x * beta (site b (t + 1)) * (0 * y ^ half)
    simp only [Nat.add_one_ne_zero, if_false, if_true, Nat.add_sub_cancel, zero_mul, mul_zero, add_zero]
    --> ⊢ ∑ x ∈ range half, … * coef b c t x * y ^ (x + 1) = …
    exact sum_congr rfl fun j _ => by rw [x]; push_cast; /-> j : ℕ;  x✝ : j ∈ range half  ⊢ 2 ^ scale * beta (site b (t + 1)) * coef b c t j * y ^ (j + 1) = 2 ^ scale * y * beta (site b (t + 1)) * (coef b c t j * y ^ j) -/ ring

lemma entry_ok (hF : Facts) {b r c : ℕ} (hb : b < blocks) (hr : r < 2) (hc : c < 2) :
    |val (prec (b + 1)) (entry2 b r c) - transfer b c (2 * half + 1 - r)| ≤
      (4 * 10 ^ 20 + 100000) * z ^ prec (b + 1) := by
  have hy := ypow_ok hF
  --> hy : ∀ j ≤ half, |val chunks (ypow j 2) - y ^ j| ≤ (↑j * (3 * 10 ^ 15) + 100000) * z ^ chunks
  obtain ⟨⟨hz, -, -, -, -, h1, -⟩, -, hprec, -, -, hp, hcoef, he, -⟩ := hF
  --> hz : z ≤ 1 / 2;  h1 : half ≤ 100000
  --> hprec : ∀ b < blocks, prec b ≤ prec (b + 1) ∧ prec (b + 1) ≤ chunks
  --> hp : ∀ j < half + 1, ∀ s < 3, ∀ i < chunks + 1, |ypow j s i| ≤ 100000
  --> hcoef : ∀ b < blocks, ∀ r < 2, ∀ c < 2, ∑ j ∈ range (half + 1), |coef b c (2 * half + 1 - r) j| ≤ 1
  --> he : ∀ b < blocks, ∀ r < 2, ∀ c < 2, ∀ i < chunks + 1, |entry1 b r c i| ≤ 100000 ∧ |entry2 b r c i| ≤ 100000
  have hR := (hprec b hb).2
  --> hR : prec (b + 1) ≤ chunks
  have hpos := pow_pos z_pos (prec (b + 1))
  --> hpos : 0 < z ^ prec (b + 1)
  refine val_carry_le (a := entry0 b r c) (t := entry1 b r c) (fun i hi => by rw [entry2, if_neg hi.not_ge])
    (by simp [entry1]) (he b hb r hr c hc _ (by omega)).1 ?_
  --> ⊢ |val (prec (b + 1)) (entry0 b r c) - transfer b c (2 * half + 1 - r)| ≤ 4 * 10 ^ 20 * z ^ prec (b + 1)
  have : val (prec (b + 1)) (entry0 b r c) =
      ∑ j ∈ range (half + 1), coef b c (2 * half + 1 - r) j * val (prec (b + 1)) (ypow j 2) := by
    simp only [val, mul_sum]
    --> ⊢ ∑ i ∈ range (prec (b + 1)), entry0 b r c i * z ^ i = ∑ j ∈ range (half + 1), ∑ i ∈ range (prec (b + 1)), coef b c (2 * half + 1 - r) j * (ypow j 2 i * z ^ i)
    rw [sum_comm]
    --> ⊢ … = ∑ y ∈ range (prec (b + 1)), ∑ x ∈ range (half + 1), coef b c (2 * half + 1 - r) x * (ypow x 2 y * z ^ y)
    refine sum_congr rfl fun i hi => ?_
    --> i : ℕ;  hi : i ∈ range (prec (b + 1))
    --> ⊢ entry0 b r c i * z ^ i = ∑ x ∈ range (half + 1), coef b c (2 * half + 1 - r) x * (ypow x 2 i * z ^ i)
    rw [entry0, if_neg (mem_range.1 hi).not_ge, sum_mul]
    --> ⊢ ∑ i_1 ∈ range (half + 1), coef b c (2 * half + 1 - r) i_1 * ypow i_1 2 i * z ^ i = …
    simp only [mul_assoc]
  rw [this, transfer, ← sum_sub_distrib]
  --> ⊢ |∑ x ∈ range (half + 1), (coef b c (2 * half + 1 - r) x * val (prec (b + 1)) (ypow x 2) - coef b c (2 * half + 1 - r) x * y ^ x)| ≤ 4 * 10 ^ 20 * z ^ prec (b + 1)
  refine le_trans ?_ (mul_le_of_le_one_left (by positivity) (hcoef b hb r hr c hc))
  --> ⊢ … ≤ (∑ j ∈ range (half + 1), |coef b c (2 * half + 1 - r) j|) * (4 * 10 ^ 20 * z ^ prec (b + 1))
  rw [sum_mul]
  --> ⊢ … ≤ ∑ i ∈ range (half + 1), |coef b c (2 * half + 1 - r) i| * (4 * 10 ^ 20 * z ^ prec (b + 1))
  refine (abs_sum_le_sum_abs _ _).trans (sum_le_sum fun j hj => ?_)
  --> j : ℕ;  hj : j ∈ range (half + 1)
  --> ⊢ |coef b c (2 * half + 1 - r) j * val (prec (b + 1)) (ypow j 2) - coef b c (2 * half + 1 - r) j * y ^ j| ≤ |coef b c (2 * half + 1 - r) j| * (4 * 10 ^ 20 * z ^ prec (b + 1))
  have hj := mem_range_succ_iff.1 hj
  --> hj : j ≤ half
  rw [← mul_sub, abs_mul]
  --> ⊢ |coef b c (2 * half + 1 - r) j| * |val (prec (b + 1)) (ypow j 2) - y ^ j| ≤ …
  refine mul_le_mul_of_nonneg_left ?_ (abs_nonneg _)
  --> ⊢ |val (prec (b + 1)) (ypow j 2) - y ^ j| ≤ 4 * 10 ^ 20 * z ^ prec (b + 1)
  have e0 : (j : ℝ) ≤ 100000 := by exact_mod_cast hj.trans h1
  have e1 := abs_le.1 ((hy j hj).trans (mul_le_mul (show _ ≤ (31 * 10 ^ 19 : ℝ) by linarith)
    (pow_le_pow_of_le_one z_pos.le (by linarith) hR) (pow_pos z_pos _).le (by positivity)))
  --> e1 : -(31 * 10 ^ 19 * z ^ prec (b + 1)) ≤ val chunks (ypow j 2) - y ^ j ∧ val chunks (ypow j 2) - y ^ j ≤ 31 * 10 ^ 19 * z ^ prec (b + 1)
  have e2 := abs_le.1 (val_trunc hz hR (d := ypow j 2) fun i hi => hp j (by omega) 2 (by omega) i (by omega))
  --> e2 : -(200000 * z ^ prec (b + 1)) ≤ val chunks (ypow j 2) - val (prec (b + 1)) (ypow j 2) ∧ val chunks (ypow j 2) - val (prec (b + 1)) (ypow j 2) ≤ 200000 * z ^ prec (b + 1)
  rw [abs_le]
  --> ⊢ -(4 * 10 ^ 20 * z ^ prec (b + 1)) ≤ … ∧ val (prec (b + 1)) (ypow j 2) - y ^ j ≤ 4 * 10 ^ 20 * z ^ prec (b + 1)
  constructor <;> linarith [e1.1, e1.2, e2.1, e2.2]

lemma state_three {b i : ℕ} (r : ℕ) (hi : i < prec b) :
    state b 3 r i = state b 1 r i + state b 2 r i - z * state b 2 r (i + 1) := by
  rw [state.eq_1 b 3]; simp [hi.not_ge]

lemma state_start (h : 0 < prec 0) (r : ℕ) : val (prec 0) (state 0 3 r) = (1 - r : ℕ) := by
  rw [← val_unit h ((1 - r : ℕ) : ℝ)]
  --> ⊢ val (prec 0) (state 0 3 r) = val (prec 0) fun i => ↑(1 - r) * ↑(1 - i)
  refine val_congr fun i hi => ?_
  --> i : ℕ;  hi : i < prec 0  ⊢ state 0 3 r i = ↑(1 - r) * ↑(1 - i)
  have h2 (i : ℕ) : state 0 2 r i = 0 := by rw [state.eq_1]; simp
  rw [state_three r hi, h2, h2, state.eq_1]; simp [hi.not_ge]

lemma state_one {b i : ℕ} (r : ℕ) (hi : i < prec (b + 1)) :
    state (b + 1) 1 r i = conv (entry2 b r 0) (state b 3 0) i + conv (entry2 b r 1) (state b 3 1) i := by
  have h0 : state (b + 1) 0 r i =
      ∑ l ∈ range (i + 1), (entry2 b r 0 l * state b 3 0 l + entry2 b r 1 l * state b 3 1 l) := by
    induction i with
    --> hi : 0 < prec (b + 1)
    --> ⊢ state (b + 1) 0 r 0 = ∑ l ∈ range (0 + 1), (entry2 b r 0 l * state b 3 0 l + entry2 b r 1 l * state b 3 1 l)
    | zero => rw [state.eq_1 (b + 1)]; simp [hi.ne']
    --> ih : i < prec (b + 1) → state (b + 1) 0 r i = ∑ l ∈ range (i + 1), (entry2 b r 0 l * state b 3 0 l + entry2 b r 1 l * state b 3 1 l)
    --> hi : i + 1 < prec (b + 1)  ⊢ state (b + 1) 0 r (i + 1) = ∑ l ∈ range (i + 1 + 1), …
    | succ i ih => rw [sum_range_succ, ← ih (by omega), state.eq_1 (b + 1) 0 r (i + 1)]; simp [hi.not_ge]
  rw [karatsuba, karatsuba, sub_add_sub_comm, ← sum_add_distrib, ← sum_add_distrib, ← h0,
    ← sum_cut _ (show (i + 1) / 2 ≤ 7 * (7 * (i / 98 + 1)) by omega), ← sevens, ← sevens, state.eq_1 (b + 1) 1]
  simp only [hi.not_ge, Nat.add_one_ne_zero, if_false, if_true, Nat.add_sub_cancel]

lemma state_ok (hF : Facts) {b r : ℕ} (hb : b < blocks) (hr : r < 2) :
    |val (prec (b + 1)) (state (b + 1) 3 r) - (transfer b 0 (2 * half + 1 - r) * val (prec b) (state b 3 0) +
      transfer b 1 (2 * half + 1 - r) * val (prec b) (state b 3 1))| ≤ 10 ^ 27 * z ^ prec (b + 1) := by
  have hE {c : ℕ} := entry_ok hF hb hr (c := c)
  --> hE : ∀ {c : ℕ}, c < 2 → |val (prec (b + 1)) (entry2 b r c) - transfer b c (2 * half + 1 - r)| ≤ (4 * 10 ^ 20 + 100000) * z ^ prec (b + 1)
  obtain ⟨⟨hz, -, -, -, c1, -⟩, -, hprec, -, -, -, -, he, hs, -⟩ := hF
  --> hz : z ≤ 1 / 2;  c1 : chunks ≤ 100000
  --> hprec : ∀ b < blocks, prec b ≤ prec (b + 1) ∧ prec (b + 1) ≤ chunks
  --> he : ∀ b < blocks, ∀ r < 2, ∀ c < 2, ∀ i < chunks + 1, |entry1 b r c i| ≤ 100000 ∧ |entry2 b r c i| ≤ 100000
  --> hs : ∀ b < blocks + 1, ∀ s < 4, ∀ r < 2, ∀ i < chunks + 1, |state b s r i| ≤ 100000
  obtain ⟨p1, p2⟩ := hprec b hb
  --> p1 : prec b ≤ prec (b + 1);  p2 : prec (b + 1) ≤ chunks
  have hpos := pow_pos z_pos (prec (b + 1))
  --> hpos : 0 < z ^ prec (b + 1)
  have ext (c : ℕ) : val (prec b) (state b 3 c) = val (prec (b + 1)) (state b 3 c) :=
    sum_subset (range_mono p1) fun i _ hi => by
      --> c i : ℕ;  x✝ : i ∈ range (prec (b + 1));  hi : i ∉ range (prec b)  ⊢ state b 3 c i * z ^ i = 0
      rw [state.eq_1]; simp [not_lt.1 (mem_range.not.1 hi)]
  have hd (c : ℕ) (hc : c < 2) (i : ℕ) (hi : i < prec (b + 1)) := hs b (by omega) 3 (by omega) c hc i (by omega)
  --> hd : ∀ c < 2, ∀ i < prec (b + 1), |state b 3 c i| ≤ 100000
  have key (c : ℕ) (hc : c < 2) := abs_le.1 (val_conv hz (p2.trans c1)
    (fun i hi => (he b hb r hr c hc i (by omega)).2) (hd c hc) (hE hc) (val_bound hz (hd c hc)))
  --> key : ∀ c < 2, -((2 * 10 ^ 15 + (4 * 10 ^ 20 + 100000) * 200000) * z ^ prec (b + 1)) ≤ val (prec (b + 1)) (conv (entry2 b r c) (state b 3 c)) - transfer b c (2 * half + 1 - r) * val (prec (b + 1)) (state b 3 c) ∧ val (prec (b + 1)) (conv (entry2 b r c) (state b 3 c)) - transfer b c (2 * half + 1 - r) * val (prec (b + 1)) (state b 3 c) ≤ (2 * 10 ^ 15 + (4 * 10 ^ 20 + 100000) * 200000) * z ^ prec (b + 1)
  refine (val_carry_le (e := 2 * 10 ^ 26) (a := state (b + 1) 1 r) (t := state (b + 1) 2 r)
    (fun i hi => state_three r hi) (by rw [state.eq_1]; simp)
    (hs _ (by omega) 2 (by omega) r hr _ (by omega)) ?_).trans (by linarith)
  --> ⊢ |val (prec (b + 1)) (state (b + 1) 1 r) - …| ≤ 2 * 10 ^ 26 * z ^ prec (b + 1)
  have : val (prec (b + 1)) (state (b + 1) 1 r) = val (prec (b + 1)) (conv (entry2 b r 0) (state b 3 0)) +
      val (prec (b + 1)) (conv (entry2 b r 1) (state b 3 1)) := by
    rw [val_congr fun i hi => state_one r hi]
    --> ⊢ (val (prec (b + 1)) fun i => conv (entry2 b r 0) (state b 3 0) i + conv (entry2 b r 1) (state b 3 1) i) = …
    simp only [val, add_mul, sum_add_distrib]
  obtain ⟨k1, k2⟩ := key 0 (by omega)
  --> k1 : -((2 * 10 ^ 15 + (4 * 10 ^ 20 + 100000) * 200000) * z ^ prec (b + 1)) ≤ val (prec (b + 1)) (conv (entry2 b r 0) (state b 3 0)) - transfer b 0 (2 * half + 1 - r) * val (prec (b + 1)) (state b 3 0)
  --> k2 : val (prec (b + 1)) (conv (entry2 b r 0) (state b 3 0)) - transfer b 0 (2 * half + 1 - r) * val (prec (b + 1)) (state b 3 0) ≤ (2 * 10 ^ 15 + (4 * 10 ^ 20 + 100000) * 200000) * z ^ prec (b + 1)
  obtain ⟨k3, k4⟩ := key 1 (by omega)
  --> k3 : -((2 * 10 ^ 15 + (4 * 10 ^ 20 + 100000) * 200000) * z ^ prec (b + 1)) ≤ val (prec (b + 1)) (conv (entry2 b r 1) (state b 3 1)) - transfer b 1 (2 * half + 1 - r) * val (prec (b + 1)) (state b 3 1)
  --> k4 : val (prec (b + 1)) (conv (entry2 b r 1) (state b 3 1)) - transfer b 1 (2 * half + 1 - r) * val (prec (b + 1)) (state b 3 1) ≤ (2 * 10 ^ 15 + (4 * 10 ^ 20 + 100000) * 200000) * z ^ prec (b + 1)
  rw [this, ext, ext, abs_le]
  constructor <;> linarith

lemma alpha_eq (n : ℕ) : alpha n = al m n := by simp [alpha, al]
lemma beta_eq (n : ℕ) : beta n = be m n := by simp [beta, be]
lemma x_pos (hF : Facts) : 0 < x := mul_pos (pow_pos two_pos _) hF.1.2.1

lemma error_ok (hF : Facts) {s : ℕ → ℝ} (hlow : ∀ n ≤ size, low n ≤ s n ∧ s n ≤ alpha n)
    (hs : ∀ n < size, s n = alpha n - x * beta n / s (n + 1)) (b : ℕ) (hb : b ≤ blocks) :
    |val (prec b) (state b 3 0) - val (prec b) (state b 3 1) * s (site b 0)| ≤ error b := by
  induction b with
  --> hb : 0 ≤ blocks  ⊢ |val (prec 0) (state 0 3 0) - val (prec 0) (state 0 3 1) * s (site 0 0)| ≤ error 0
  | zero => rw [error.eq_def]; /-> ⊢ … ≤ if 0 = 0 then 1 else sigma (0 - 1) * error (0 - 1) * ∏ t ∈ range (2 * half), x * beta (site (0 - 1) (t + 1)) / low (site (0 - 1) t) + 10 ^ 27 * z ^ prec 0 * (1 + alpha (site 0 0) + |low (site 0 0)|) -/ simp [state_start hF.1.2.2.2.2.2.2.2]
  | succ b ih =>
    --> ih : b ≤ blocks → |val (prec b) (state b 3 0) - val (prec b) (state b 3 1) * s (site b 0)| ≤ error b
    --> hb : b + 1 ≤ blocks
    --> ⊢ |val (prec (b + 1)) (state (b + 1) 3 0) - val (prec (b + 1)) (state (b + 1) 3 1) * s (site (b + 1) 0)| ≤ error (b + 1)
    have ih := ih (by omega)
    --> ih : |val (prec b) (state b 3 0) - val (prec b) (state b 3 1) * s (site b 0)| ≤ error b
    have s0 := state_ok hF hb two_pos
    --> s0 : |val (prec (b + 1)) (state (b + 1) 3 0) - (transfer b 0 (2 * half + 1 - 0) * val (prec b) (state b 3 0) + transfer b 1 (2 * half + 1 - 0) * val (prec b) (state b 3 1))| ≤ 10 ^ 27 * z ^ prec (b + 1)
    have s1 := state_ok hF hb one_lt_two
    --> s1 : |val (prec (b + 1)) (state (b + 1) 3 1) - (transfer b 0 (2 * half + 1 - 1) * val (prec b) (state b 3 0) + transfer b 1 (2 * half + 1 - 1) * val (prec b) (state b 3 1))| ≤ 10 ^ 27 * z ^ prec (b + 1)
    generalize val (prec b) (state b 3 0) = u at *
    --> u : ℝ;  ih✝ : b ≤ blocks → |u - val (prec b) (state b 3 1) * s (site b 0)| ≤ error b
    --> ih : |u - val (prec b) (state b 3 1) * s (site b 0)| ≤ error b
    --> s0 : |… - (transfer b 0 (2 * half + 1 - 0) * u + …)| ≤ 10 ^ 27 * z ^ prec (b + 1)
    --> s1 : |… - (transfer b 0 (2 * half + 1 - 1) * u + …)| ≤ 10 ^ 27 * z ^ prec (b + 1)
    generalize val (prec b) (state b 3 1) = v at *
    --> v : ℝ;  ih✝ : b ≤ blocks → |u - v * s (site b 0)| ≤ error b;  ih : |u - v * s (site b 0)| ≤ error b
    --> s0 : |… - (transfer b 0 (2 * half + 1 - 0) * u + transfer b 1 (2 * half + 1 - 0) * v)| ≤ 10 ^ 27 * z ^ prec (b + 1)
    --> s1 : |… - (transfer b 0 (2 * half + 1 - 1) * u + transfer b 1 (2 * half + 1 - 1) * v)| ≤ 10 ^ 27 * z ^ prec (b + 1)
    obtain ⟨w, hw⟩ : ∃ w : ℕ → ℝ, ∀ t, transfer b 0 t * u + transfer b 1 t * v = w t := ⟨_, fun _ => rfl⟩
    have top : (blocks - b) * (2 * half) = (blocks - (b + 1)) * (2 * half) + 2 * half := by
      rw [← add_one_mul, show blocks - (b + 1) + 1 = blocks - b by omega]
    have top' : (blocks - b) * (2 * half) ≤ size := Nat.mul_le_mul_right _ (Nat.sub_le _ _)
    have key (t : ℕ) (ht : t ≤ 2 * half) : |w (t + 1) - w t * s (site b t)| ≤
        Numerics.sigma b * error b * ∏ i ∈ range t, x * beta (site b (i + 1)) / low (site b i) := by
      induction t with
      | zero =>
        --> ht : 0 ≤ 2 * half  ⊢ |w (0 + 1) - w 0 * s (site b 0)| ≤ sigma b * error b * ∏ i ∈ range 0, …
        have : 0 < Numerics.sigma b := one_div_pos.2 (pow_pos two_pos _)
        simpa [← hw, transfer_start, mul_assoc, ← mul_sub, abs_of_pos this, this] using ih
      | succ t iht =>
        --> iht : t ≤ 2 * half → |w (t + 1) - w t * s (site b t)| ≤ sigma b * error b * ∏ i ∈ range t, x * beta (site b (i + 1)) / low (site b i)
        --> ht : t + 1 ≤ 2 * half
        --> ⊢ |w (t + 1 + 1) - w (t + 1) * s (site b (t + 1))| ≤ sigma b * error b * ∏ i ∈ range (t + 1), …
        have iht := iht (by omega)
        --> iht : |w (t + 1) - w t * s (site b t)| ≤ sigma b * error b * ∏ i ∈ range t, x * beta (site b (i + 1)) / low (site b i)
        have n1 : site b t = site b (t + 1) + 1 := by simp only [site]; /-> ⊢ (blocks - b) * (2 * half) - t = (blocks - b) * (2 * half) - (t + 1) + 1 -/ omega
        have n2 : site b (t + 1) < size := by simp only [site]; /-> ⊢ (blocks - b) * (2 * half) - (t + 1) < size -/ omega
        have l1 := (hF.2.2.2.2.1 _ n2).1
        --> l1 : 0 < low (site b (t + 1) + 1)
        have l2 := (hlow (site b (t + 1) + 1) n2).1
        --> l2 : low (site b (t + 1) + 1) ≤ s (site b (t + 1) + 1)
        have l3 := hs _ n2
        --> l3 : s (site b (t + 1)) = alpha (site b (t + 1)) - x * beta (site b (t + 1)) / s (site b (t + 1) + 1)
        rw [← n1] at l1 l2 l3
        --> l1 : 0 < low (site b t);  l2 : low (site b t) ≤ s (site b t)
        --> l3 : s (site b (t + 1)) = alpha (site b (t + 1)) - x * beta (site b (t + 1)) / s (site b t)
        have l4 := l1.trans_le l2
        --> l4 : 0 < s (site b t)
        have l5 : 0 < x * beta (site b (t + 1)) := mul_pos (x_pos hF) (beta_eq _ ▸ be_pos _ _)
        have : w (t + 1 + 1) - w (t + 1) * s (site b (t + 1)) =
            (w (t + 1) - w t * s (site b t)) * (x * beta (site b (t + 1)) / s (site b t)) := by
          simp only [← hw]
          --> ⊢ transfer b 0 (t + 1 + 1) * u + transfer b 1 (t + 1 + 1) * v - (transfer b 0 (t + 1) * u + transfer b 1 (t + 1) * v) * s (site b (t + 1)) = (transfer b 0 (t + 1) * u + transfer b 1 (t + 1) * v - (transfer b 0 t * u + transfer b 1 t * v) * s (site b t)) * …
          rw [transfer_step b 0 ht, transfer_step b 1 ht, l3]
          --> ⊢ (alpha (site b (t + 1)) * transfer b 0 (t + 1) - x * beta (site b (t + 1)) * transfer b 0 t) * u + (alpha (site b (t + 1)) * transfer b 1 (t + 1) - x * beta (site b (t + 1)) * transfer b 1 t) * v - … * (alpha (site b (t + 1)) - x * beta (site b (t + 1)) / s (site b t)) = …
          field_simp
          --> ⊢ (… + …) * s (site b t) - … * (alpha (site b (t + 1)) * s (site b t) - x * beta (site b (t + 1))) = x * beta (site b (t + 1)) * (… - s (site b t) * …)
          ring
        rw [this, prod_range_succ, ← mul_assoc (_ * error b), abs_mul, abs_of_pos (div_pos l5 l4)]
        --> ⊢ |w (t + 1) - w t * s (site b t)| * (x * beta (site b (t + 1)) / s (site b t)) ≤ (sigma b * error b * ∏ x ∈ range t, Numerics.x * beta (site b (x + 1)) / low (site b x)) * (x * beta (site b (t + 1)) / low (site b t))
        exact mul_le_mul iht (div_le_div_of_nonneg_left l5.le l1 l2) (div_pos l5 l4).le ((abs_nonneg _).trans iht)
    have k := key _ le_rfl
    --> k : |w (2 * half + 1) - w (2 * half) * s (site b (2 * half))| ≤ sigma b * error b * ∏ i ∈ range (2 * half), x * beta (site b (i + 1)) / low (site b i)
    rw [show site b (2 * half) = site (b + 1) 0 by simp only [site]; omega] at k
    --> k : |w (2 * half + 1) - w (2 * half) * s (site (b + 1) 0)| ≤ …
    simp only [hw, Nat.sub_zero, Nat.add_sub_cancel] at s0 s1
    --> s0 : |val (prec (b + 1)) (state (b + 1) 3 0) - w (2 * half + 1)| ≤ 10 ^ 27 * z ^ prec (b + 1)
    --> s1 : |val (prec (b + 1)) (state (b + 1) 3 1) - w (2 * half)| ≤ 10 ^ 27 * z ^ prec (b + 1)
    obtain ⟨l1, l2⟩ := hlow (site (b + 1) 0) (by simp only [site]; /-> ⊢ (blocks - (b + 1)) * (2 * half) - 0 ≤ size -/ omega)
    --> l1 : low (site (b + 1) 0) ≤ s (site (b + 1) 0);  l2 : s (site (b + 1) 0) ≤ alpha (site (b + 1) 0)
    rw [error.eq_def (b + 1)]
    --> ⊢ … ≤ if b + 1 = 0 then 1 else sigma (b + 1 - 1) * error (b + 1 - 1) * ∏ t ∈ range (2 * half), x * beta (site (b + 1 - 1) (t + 1)) / low (site (b + 1 - 1) t) + 10 ^ 27 * z ^ prec (b + 1) * (1 + alpha (site (b + 1) 0) + |low (site (b + 1) 0)|)
    simp only [Nat.add_one_ne_zero, if_false, Nat.add_sub_cancel]
    --> ⊢ … ≤ sigma b * error b * ∏ x ∈ range (2 * half), Numerics.x * beta (site b (x + 1)) / low (site b x) + …
    generalize site (b + 1) 0 = n at *
    --> n : ℕ;  k : |w (2 * half + 1) - w (2 * half) * s n| ≤ …;  l1 : low n ≤ s n;  l2 : s n ≤ alpha n
    --> ⊢ |… - … * s n| ≤ … + 10 ^ 27 * z ^ prec (b + 1) * (1 + alpha n + |low n|)
    have l3 : |s n| ≤ alpha n + |low n| := by
      have := alpha_eq n ▸ one_le_al m n
      --> this : 1 ≤ alpha n
      rw [abs_le]
      --> ⊢ -(alpha n + |low n|) ≤ s n ∧ s n ≤ alpha n + |low n|
      constructor <;> linarith [neg_abs_le (low n), abs_nonneg (low n)]
    have s2 := mul_le_mul s1 l3 (abs_nonneg _) ((abs_nonneg _).trans s1)
    --> s2 : |val (prec (b + 1)) (state (b + 1) 3 1) - w (2 * half)| * |s n| ≤ 10 ^ 27 * z ^ prec (b + 1) * (alpha n + |low n|)
    rw [← abs_mul] at s2
    --> s2 : |(… - w (2 * half)) * s n| ≤ …
    rw [abs_le] at s0 s2 k ⊢
    --> s0 : -(10 ^ 27 * z ^ prec (b + 1)) ≤ … ∧ val (prec (b + 1)) (state (b + 1) 3 0) - w (2 * half + 1) ≤ 10 ^ 27 * z ^ prec (b + 1)
    --> k : -(sigma b * error b * …) ≤ w (2 * half + 1) - w (2 * half) * s n ∧ w (2 * half + 1) - w (2 * half) * s n ≤ sigma b * error b * ∏ i ∈ range (2 * half), x * beta (site b (i + 1)) / low (site b i)
    --> s2 : -(10 ^ 27 * z ^ prec (b + 1) * (alpha n + |low n|)) ≤ … ∧ (val (prec (b + 1)) (state (b + 1) 3 1) - w (2 * half)) * s n ≤ …
    --> ⊢ -(… + …) ≤ val (prec (b + 1)) (state (b + 1) 3 0) - val (prec (b + 1)) (state (b + 1) 3 1) * s n ∧ val (prec (b + 1)) (state (b + 1) 3 0) - val (prec (b + 1)) (state (b + 1) 3 1) * s n ≤ sigma b * error b * ∏ x ∈ range (2 * half), Numerics.x * beta (site b (x + 1)) / low (site b x) + 10 ^ 27 * z ^ prec (b + 1) * (1 + alpha n + |low n|)
    constructor <;> linarith [s0.1, s0.2, s2.1, s2.2, k.1, k.2]

/-- The continued fraction from site `n`, cut off after `d` steps. -/
def fraction : ℕ → ℕ → ℝ
  | 0, n => al m n
  | d + 1, n => al m n - x * be m n / fraction d (n + 1)

lemma fraction_bounds (hF : Facts) (d n : ℕ) :
    (n ≤ size → low n ≤ fraction d n) ∧ (size ≤ n → al m n / 2 ≤ fraction d n) ∧
      (0 < n → 0 < fraction d n) ∧ fraction d n ≤ al m n := by
  have hx := x_pos hF
  --> hx : 0 < x
  obtain ⟨-, -, -, ⟨h1, h2⟩, h3, -⟩ := hF
  --> h1 : x ≤ ↑(2 * size + 2 * m + 1) ^ 4;  h2 : low size ≤ alpha size / 2
  --> h3 : ∀ n < size, 0 < low (n + 1) ∧ low n ≤ alpha n - x * beta n / low (n + 1)
  simp only [alpha_eq, beta_eq] at h2 h3
  --> h2 : low size ≤ al m size / 2
  --> h3 : ∀ n < size, 0 < low (n + 1) ∧ low n ≤ al m n - x * be m n / low (n + 1)
  have xb (n : ℕ) := mul_pos hx (be_pos m n)
  --> xb : ∀ (n : ℕ), 0 < x * be m n
  have rest (n : ℕ) (s : ℝ) (a : n < size → low n ≤ s) (b : size ≤ n → al m n / 2 ≤ s) (c : s ≤ al m n) :
      (n ≤ size → low n ≤ s) ∧ (size ≤ n → al m n / 2 ≤ s) ∧ (0 < n → 0 < s) ∧ s ≤ al m n := by
    refine ⟨fun h => h.lt_or_eq.elim a fun h => le_trans (h ▸ h2) (b h.ge), b, fun h => ?_, c⟩
    --> h : 0 < n  ⊢ 0 < s
    rcases lt_or_ge n size with hn | hn
    --> hn : n < size
    · obtain ⟨k, rfl⟩ := Nat.exists_eq_add_one.2 h
      --> k : ℕ;  a : k + 1 < size → low (k + 1) ≤ s;  b : size ≤ k + 1 → al m (k + 1) / 2 ≤ s
      --> c : s ≤ al m (k + 1);  h : 0 < k + 1;  hn : k + 1 < size
      exact (h3 k (by omega)).1.trans_le (a hn)
    --> hn : size ≤ n
    · linarith [b hn, one_le_al m n]
  induction d generalizing n with
  | zero =>
    --> ⊢ (n ≤ size → low n ≤ fraction 0 n) ∧ (size ≤ n → al m n / 2 ≤ fraction 0 n) ∧ (0 < n → 0 < fraction 0 n) ∧ fraction 0 n ≤ al m n
    refine rest n (al m n) (fun h => ?_) (fun _ => by linarith [one_le_al m n]) le_rfl
    --> h : n < size  ⊢ low n ≤ al m n
    linarith [(h3 n h).2, div_pos (xb n) (h3 n h).1]
  | succ d ih =>
    --> ih : ∀ (n : ℕ), (n ≤ size → low n ≤ fraction d n) ∧ (size ≤ n → al m n / 2 ≤ fraction d n) ∧ (0 < n → 0 < fraction d n) ∧ fraction d n ≤ al m n
    --> ⊢ (n ≤ size → low n ≤ fraction (d + 1) n) ∧ (size ≤ n → al m n / 2 ≤ fraction (d + 1) n) ∧ (0 < n → 0 < fraction (d + 1) n) ∧ fraction (d + 1) n ≤ al m n
    obtain ⟨i1, i2, i3, -⟩ := ih (n + 1)
    --> i1 : n + 1 ≤ size → low (n + 1) ≤ fraction d (n + 1)
    --> i2 : size ≤ n + 1 → al m (n + 1) / 2 ≤ fraction d (n + 1);  i3 : 0 < n + 1 → 0 < fraction d (n + 1)
    have i3 := i3 n.succ_pos
    --> i3 : 0 < fraction d (n + 1)
    rw [fraction]
    --> ⊢ (n ≤ size → low n ≤ al m n - x * be m n / fraction d (n + 1)) ∧ (size ≤ n → al m n / 2 ≤ al m n - x * be m n / fraction d (n + 1)) ∧ (0 < n → 0 < al m n - x * be m n / fraction d (n + 1)) ∧ al m n - x * be m n / fraction d (n + 1) ≤ al m n
    refine rest n _ (fun h => ?_) (fun h => ?_) (sub_le_self _ (div_pos (xb n) i3).le)
    --> h : n < size  ⊢ low n ≤ al m n - x * be m n / fraction d (n + 1)
    · linarith [(h3 n h).2, div_le_div_of_nonneg_left (xb n).le (h3 n h).1 (i1 h)]
    --> h : size ≤ n  ⊢ al m n / 2 ≤ al m n - x * be m n / fraction d (n + 1)
    · have a0 := one_le_al m n
      --> a0 : 1 ≤ al m n
      have e1 : x ≤ al m n * (2 * n + 2 * m + 3) := by
        refine h1.trans ?_
        --> ⊢ ↑(2 * size + 2 * m + 1) ^ 4 ≤ al m n * (2 * ↑n + 2 * ↑m + 3)
        rw [al, pow_succ _ 3]
        --> ⊢ ↑(2 * size + 2 * m + 1) ^ 3 * ↑(2 * size + 2 * m + 1) ≤ (2 * ↑n + 2 * ↑m + 1) ^ 3 * (2 * ↑n + 2 * ↑m + 3)
        have : (size : ℝ) ≤ n := by exact_mod_cast h
        push_cast
        --> ⊢ (2 * ↑size + 2 * ↑m + 1) ^ 3 * (2 * ↑size + 2 * ↑m + 1) ≤ (2 * ↑n + 2 * ↑m + 1) ^ 3 * (2 * ↑n + 2 * ↑m + 3)
        gcongr
        --> ⊢ 1 ≤ 3
        norm_num
      have e2 : be m n ≤ (2 * n + 2 * m + 3) ^ 2 / 4 := by
        rw [be]; /-> ⊢ (↑n + 1) * (↑n + 1 + 2 * ↑m) ≤ (2 * ↑n + 2 * ↑m + 3) ^ 2 / 4 -/ nlinarith [n.cast_nonneg (α := ℝ), m.cast_nonneg (α := ℝ)]
      have e3 : x * be m n ≤ al m n / 2 * (al m (n + 1) / 2) :=
        (mul_le_mul e1 e2 (be_pos m n).le (hx.le.trans e1)).trans_eq (by rw [al.eq_1 m (n + 1)]; push_cast; /-> ⊢ al m n * (2 * ↑n + 2 * ↑m + 3) * ((2 * ↑n + 2 * ↑m + 3) ^ 2 / 4) = al m n / 2 * ((2 * (↑n + 1) + 2 * ↑m + 1) ^ 3 / 2) -/ ring)
      have := (div_le_iff₀ i3).2 (e3.trans (mul_le_mul_of_nonneg_left (i2 (by omega)) (by positivity)))
      --> this : x * be m n / fraction d (n + 1) ≤ al m n / 2
      linarith

lemma total_eq (r i : ℕ) : Numerics.total r i = val i (state blocks 3 r) := by
  induction i with
  --> ⊢ total r 0 = val 0 (state blocks 3 r)
  | zero => rw [Numerics.total.eq_def]; /-> ⊢ (if 0 = 0 then 0 else total r (0 - 1) + state blocks 3 r (0 - 1) * z ^ (0 - 1)) = val 0 (state blocks 3 r) -/ simp [val]
  --> ih : total r i = val i (state blocks 3 r)  ⊢ total r (i + 1) = val (i + 1) (state blocks 3 r)
  | succ i ih => rw [Numerics.total.eq_def, val_succ]; /-> ⊢ (if i + 1 = 0 then 0 else total r (i + 1 - 1) + state blocks 3 r (i + 1 - 1) * z ^ (i + 1 - 1)) = val i (state blocks 3 r) + state blocks 3 r i * z ^ i -/ simp [ih]

theorem nearCrit (hF : Facts) : NearCrit m x (1 / 2 ^ accuracy) := by
  refine ⟨size, fun N hN => ?_⟩
  --> N : ℕ;  hN : N ≥ size
  --> ⊢ ∃ s, s N = al m N ∧ (∀ n < N, 0 < s (n + 1) ∧ s n = al m n - x * be m n / s (n + 1)) ∧ |s 0| ≤ 1 / 2 ^ accuracy
  have hs (n : ℕ) (hn : n < N) : fraction (N - n) n = al m n - x * be m n / fraction (N - (n + 1)) (n + 1) := by
    rw [show N - n = N - (n + 1) + 1 by omega, fraction]
  refine ⟨fun n => fraction (N - n) n, by simp [fraction],
    fun n hn => ⟨(fraction_bounds hF _ _).2.2.1 n.succ_pos, hs n hn⟩, ?_⟩
  --> ⊢ |(fun n => fraction (N - n) n) 0| ≤ 1 / 2 ^ accuracy
  have h := error_ok hF (s := fun n => fraction (N - n) n)
    (fun n hn => ⟨(fraction_bounds hF _ _).1 hn, alpha_eq n ▸ (fraction_bounds hF _ _).2.2.2⟩)
    (fun n hn => by rw [alpha_eq, beta_eq]; exact hs n (by omega)) blocks le_rfl
  --> h : |val (prec blocks) (state blocks 3 0) - val (prec blocks) (state blocks 3 1) * fraction (N - site blocks 0) (site blocks 0)| ≤ error blocks
  obtain ⟨-, -, -, -, -, -, -, -, -, h1, h2, -⟩ := hF
  --> h1 : 0 < total 1 (prec blocks)
  --> h2 : |total 0 (prec blocks)| + error blocks ≤ total 1 (prec blocks) * (1 / 2 ^ accuracy)
  rw [← total_eq, ← total_eq, show site blocks 0 = 0 by simp [site], abs_sub_comm] at h
  --> h : |total 1 (prec blocks) * fraction (N - 0) 0 - total 0 (prec blocks)| ≤ error blocks
  have h3 := (abs_sub_abs_le_abs_sub _ _).trans h
  --> h3 : |total 1 (prec blocks) * fraction (N - 0) 0| - |total 0 (prec blocks)| ≤ error blocks
  rw [abs_mul, abs_of_pos h1] at h3
  --> h3 : total 1 (prec blocks) * |fraction (N - 0) 0| - |total 0 (prec blocks)| ≤ error blocks
  exact le_of_mul_le_mul_left (by linarith) h1

/-! ## Comparing `x` with the two decimals, in the kernel's integer arithmetic -/

def Whole (t : ℝ) := {n : ℕ // t = n}

def Whole.branch {c : Prop} {d : Decidable c} {s t : ℝ} (a : Whole s) (b : Whole t) : Whole (@ite ℝ c d s t) :=
  ⟨if c then a.1 else b.1, by split_ifs; exacts [a.2, b.2]⟩

def Whole.leaf {n : ℕ} {h : n.AtLeastTwo} : Whole (@OfNat.ofNat ℝ n (@instOfNatAtLeastTwo ℝ n _ h)) := ⟨n, rfl⟩

def wholeDigit (i : ℕ) : Whole (digit i) := by
  delta digit
  repeat' first | with_reducible refine Whole.branch ?_ ?_ | with_reducible exact Whole.leaf

def joined (n : ℕ) : ℕ := Nat.rec 0 (fun i a => Nat.add (Nat.mul a (2 ^ (60 * words))) (wholeDigit i).1) n

lemma joined_eq (n : ℕ) : val n ychunk = joined n / (2 ^ (60 * words)) ^ n := by
  induction n with
  --> ⊢ val 0 ychunk = ↑(joined 0) / (2 ^ (60 * words)) ^ 0
  | zero => simp [val, joined]
  | succ n ih =>
    --> ih : val n ychunk = ↑(joined n) / (2 ^ (60 * words)) ^ n
    --> ⊢ val (n + 1) ychunk = ↑(joined (n + 1)) / (2 ^ (60 * words)) ^ (n + 1)
    rw [val_succ, ih, ychunk, show joined (n + 1) = joined n * 2 ^ (60 * words) + (wholeDigit n).1 from rfl, z]
    --> ⊢ ↑(joined n) / (2 ^ (60 * words)) ^ n + digit n * (1 / 2 ^ (60 * words)) * (1 / 2 ^ (60 * words)) ^ n = ↑(joined n * 2 ^ (60 * words) + ↑(wholeDigit n)) / (2 ^ (60 * words)) ^ (n + 1)
    push_cast
    --> ⊢ … = (↑(joined n) * 2 ^ (60 * words) + ↑↑(wholeDigit n)) / (2 ^ (60 * words)) ^ (n + 1)
    rw [← (wholeDigit n).2, one_div_pow]
    --> ⊢ … + digit n * (1 / 2 ^ (60 * words)) * (1 / (2 ^ (60 * words)) ^ n) = (↑(joined n) * 2 ^ (60 * words) + digit n) / (2 ^ (60 * words)) ^ (n + 1)
    have : (0 : ℝ) < 2 ^ (60 * words) := pow_pos two_pos _
    generalize (2 : ℝ) ^ (60 * words) = Z at *
    --> Z : ℝ;  ih : val n ychunk = ↑(joined n) / Z ^ n;  this : 0 < Z
    --> ⊢ ↑(joined n) / Z ^ n + digit n * (1 / Z) * (1 / Z ^ n) = (↑(joined n) * Z + digit n) / Z ^ (n + 1)
    field_simp
    --> ⊢ (↑(joined n) * Z + digit n) * Z ^ (n + 1) = Z ^ n * Z * (↑(joined n) * Z + digit n)
    ring

def Brackets (a b T E P D : ℕ) : Prop :=
  (8 * a * (E + 1)) ^ 2 * D ≤ P * (T * E) ^ 2 ∧ P * (T * E) ^ 2 < (8 * b * (E - 1)) ^ 2 * D

instance (a b T E P D : ℕ) : Decidable (Brackets a b T E P D) := instDecidableAnd

lemma of_brackets {a b T E P D : ℕ} (hT : 0 < T) (hE : 1 < E) (hD : 0 < D) (h : Brackets a b T E P D)
    (hx : (0 : ℝ) < P / D) (hc : NearCrit angularMomentum (P / D) (1 / E)) :
    Claim (a / T) ∧ ¬Claim (b / T) := by
  obtain ⟨h1, h2⟩ := h
  --> h1 : (8 * a * (E + 1)) ^ 2 * D ≤ P * (T * E) ^ 2;  h2 : P * (T * E) ^ 2 < (8 * b * (E - 1)) ^ 2 * D
  have hE' : (1 : ℝ) < E := by exact_mod_cast hE
  rify [hE.le] at h1 h2 hT hD
  --> h1 : (8 * ↑a * (↑E + 1)) ^ 2 * ↑D ≤ ↑P * (↑T * ↑E) ^ 2
  --> h2 : ↑P * (↑T * ↑E) ^ 2 < (8 * ↑b * (↑E - 1)) ^ 2 * ↑D;  hT : 0 < ↑T;  hD : 0 < ↑D
  refine bounds hc hx (by positivity) ((div_lt_one (by positivity)).2 hE') (by positivity) ?_ ?_
  --> ⊢ (8 * (↑a / ↑T) * (1 + 1 / ↑E)) ^ 2 ≤ ↑P / ↑D
  · field_simp; /-> ⊢ 8 ^ 2 * ↑a ^ 2 * (↑E + 1) ^ 2 * ↑D ≤ ↑T ^ 2 * ↑E ^ 2 * ↑P -/ linarith
  --> ⊢ ↑P / ↑D < (8 * (↑b / ↑T) * (1 - 1 / ↑E)) ^ 2
  · field_simp; /-> ⊢ ↑P * ↑T ^ 2 * ↑E ^ 2 < ↑D * 8 ^ 2 * ↑b ^ 2 * (↑E - 1) ^ 2 -/ linarith

theorem final (a b n : ℕ)
    (h : Brackets a b (10 ^ n) (2 ^ accuracy) (2 ^ scale * joined chunks) ((2 ^ (60 * words)) ^ chunks)) :
    Facts → Claim (OfScientific.ofScientific a true n) ∧ ¬Claim (OfScientific.ofScientific b true n) := by
  intro hF
  --> hF : Facts
  have dec (a : ℕ) : (OfScientific.ofScientific a true n : ℝ) = a / (10 ^ n : ℕ) := by
    rw [← Rat.cast_ofScientific, ← Rat.ofScientific_eq_ofScientific, Rat.ofScientific_true_def, Rat.mkRat_eq_div]
    --> ⊢ ↑(↑↑(OfNat.ofNat a) / ↑(10 ^ OfNat.ofNat n)) = ↑a / ↑(10 ^ n)
    push_cast; /-> ⊢ ↑(OfNat.ofNat a) / 10 ^ OfNat.ofNat n = ↑a / 10 ^ n -/ rfl
  have hx : ((2 ^ scale * joined chunks : ℕ) : ℝ) / ((2 ^ (60 * words)) ^ chunks : ℕ) = x := by
    rw [Nat.cast_mul, Nat.cast_pow, Nat.cast_pow, Nat.cast_pow, Nat.cast_ofNat, mul_div_assoc, ← joined_eq, x, y, val]
  rw [dec, dec]
  --> ⊢ Claim (↑a / ↑(10 ^ n)) ∧ ¬Claim (↑b / ↑(10 ^ n))
  refine of_brackets (by positivity) (Nat.one_lt_two_pow hF.1.2.2.2.2.2.2.1.ne')
    (pow_pos (pow_pos two_pos _) _) h (by rw [hx]; exact x_pos hF) ?_
  --> ⊢ NearCrit angularMomentum (↑(2 ^ scale * joined chunks) / ↑((2 ^ (60 * words)) ^ chunks)) (1 / ↑(2 ^ accuracy))
  rw [hx, Nat.cast_pow, Nat.cast_ofNat]
  --> ⊢ NearCrit angularMomentum x (1 / 2 ^ accuracy)
  exact nearCrit hF

end Dipole
end

theorem main : Facts → Claim (0.639314877199981222631596…(1400000 characters)) ∧ ¬Claim (0.639314877199981222631596…(1400000 characters)) :=
  Dipole.final _ _ _ (by decide +kernel)
```
